# Energy of a chain of 4 units of polypyrrole (C₁₆H₁₄N₄): bounds proved in Lean

## Problem

I want rigorous lower and upper bounds on the ground-state energy of a chain of 4 units of polypyrrole (C₁₆H₁₄N₄), in hartree. It has 138 electrons, whose total spin is free. The Hamiltonian is the nonrelativistic Coulomb one, with fixed point nuclei, and the energy includes their repulsion. The Lean file below gives their positions in bohr.

## Result

The exact value is between -874.121861 and -831.362892. The bounds differ by 4.9% of the size of the lower one.

## The claim in Lean 4

```lean
import Mathlib

open MeasureTheory

abbrev Space := EuclideanSpace ℝ (Fin 3)

/-- `N` quantum particles: their masses, their potential energy, and a condition on their wave function. -/
structure Particles (N : ℕ) where
  mass : Fin N → ℝ
  potential : (Fin N → Space) → ℝ
  Allowed : ((Fin N → Space) → ℝ) → Prop

def Particles.IsState {N : ℕ} (S : Particles N) (ψ : (Fin N → Space) → ℝ) : Prop :=
  ContDiff ℝ (⊤ : ℕ∞) ψ ∧ HasCompactSupport ψ ∧ S.Allowed ψ ∧ ∫ x, ψ x ^ 2 = 1

noncomputable def kinetic {N : ℕ} (mass : Fin N → ℝ) (ψ : (Fin N → Space) → ℝ)
    (x : Fin N → Space) : ℝ :=
  ∑ i, ∑ k, fderiv ℝ ψ x (Pi.single i (EuclideanSpace.single k 1)) ^ 2 / (2 * mass i)

noncomputable def Particles.energy {N : ℕ} (S : Particles N) (ψ : (Fin N → Space) → ℝ) : ℝ :=
  ∫ x, (kinetic S.mass ψ x + S.potential x * ψ x ^ 2)

noncomputable def Particles.groundEnergy {N : ℕ} (S : Particles N) : ℝ :=
  sInf (S.energy '' {ψ | S.IsState ψ})

/-- The Pauli principle for electrons, of which the first `up` have spin up and the rest spin down. -/
def Pauli {N : ℕ} (up : ℕ) (ψ : (Fin N → Space) → ℝ) : Prop :=
  ∀ i j : Fin N, i ≠ j → (i.val < up ↔ j.val < up) → ∀ x, ψ (x ∘ Equiv.swap i j) = -ψ x

/-- The Coulomb energy of electrons at `x`, among nuclei given as (charge, position). -/
noncomputable def coulomb {N : ℕ} (nuclei : List (ℝ × Space)) (x : Fin N → Space) : ℝ :=
  ∑ i, ((∑ j ∈ Finset.Iio i, 1 / ‖x i - x j‖) - (nuclei.map fun n => n.1 / ‖x i - n.2‖).sum)

/-- The Coulomb repulsion of the nuclei, with each pair counted once. -/
noncomputable def nuclearRepulsion : List (ℝ × Space) → ℝ
  | [] => 0
  | n :: rest => (rest.map fun m => n.1 * m.1 / ‖n.2 - m.2‖).sum + nuclearRepulsion rest

/-- `N` electrons, `up` of them with spin up, among fixed nuclei. -/
noncomputable def molecule (N up : ℕ) (nuclei : List (ℝ × Space)) : Particles N where
  mass _ := 1
  potential x := coulomb nuclei x + nuclearRepulsion nuclei
  Allowed := Pauli up

/-- The same particles, with a further condition on their wave function. -/
def Particles.restrict {N : ℕ} (S : Particles N) (P : ((Fin N → Space) → ℝ) → Prop) : Particles N :=
  { S with Allowed := fun ψ => S.Allowed ψ ∧ P ψ }

/-- The same particles, with `V` added to their potential energy. -/
def Particles.perturb {N : ℕ} (S : Particles N) (V : (Fin N → Space) → ℝ) : Particles N :=
  { S with potential := fun x => S.potential x + V x }

/-- The energy levels, by the min-max principle. They are counted from 0, with multiplicity. -/
noncomputable def Particles.level {N : ℕ} (S : Particles N) (k : ℕ) : ℝ :=
  sInf {E | ∃ ψ : Fin (k + 1) → (Fin N → Space) → ℝ, ∀ c : Fin (k + 1) → ℝ, ∑ a, c a ^ 2 = 1 →
    S.IsState (∑ a, c a • ψ a) ∧ S.energy (∑ a, c a • ψ a) ≤ E}

noncomputable def mean {N : ℕ} (f ψ : (Fin N → Space) → ℝ) : ℝ :=
  ∫ x, f x * ψ x ^ 2

/-- The value of `A` in the ground state, or its least value if there are several: the lower limit of
`A ψ` as the energy of `ψ` tends to the lowest. -/
noncomputable def Particles.groundValue {N : ℕ} (S : Particles N) (A : ((Fin N → Space) → ℝ) → ℝ) : ℝ :=
  sSup {a | ∃ ε > 0, ∀ ψ, S.IsState ψ → S.energy ψ ≤ S.groundEnergy + ε → a ≤ A ψ}

noncomputable def nuclei : List (ℝ × Space) :=
  [(6, !₂[-0.008, 0.236, -12.282]), (6, !₂[0.003, -2.204, -11.424]), (7, !₂[0, -2.153, -8.854]),
   (6, !₂[-0.008, 0.299, -8.029]), (6, !₂[-0.002, 1.023, -5.42]), (6, !₂[0.001, 3.431, -4.398]),
   (6, !₂[0.015, 3.197, -1.766]), (6, !₂[0.013, 0.643, -1.193]), (6, !₂[0.008, -0.63, 1.193]),
   (6, !₂[-0.002, -3.185, 1.76]), (6, !₂[-0.008, -3.425, 4.392]), (6, !₂[0.004, -1.02, 5.419]),
   (6, !₂[0.005, -0.301, 8.03]), (6, !₂[0.003, -1.828, 10.15]), (6, !₂[-0.006, -0.248, 12.281]),
   (6, !₂[-0.011, 2.194, 11.431]), (7, !₂[-0.004, 2.149, 8.861]), (7, !₂[0.013, 0.647, 3.441]),
   (7, !₂[0.008, -0.639, -3.439]), (6, !₂[-0.016, 1.819, -10.154]), (1, !₂[-0.008, 0.821, -14.222]),
   (1, !₂[0.017, -3.953, -12.446]), (1, !₂[0.012, -3.69, -7.736]), (1, !₂[0.001, 5.157, -5.455]),
   (1, !₂[0.02, 4.735, -0.445]), (1, !₂[-0.009, -4.722, 0.438]), (1, !₂[-0.023, -5.155, 5.442]),
   (1, !₂[0.004, -3.851, 10.159]), (1, !₂[-0.013, -0.844, 14.217]), (1, !₂[-0.03, 3.943, 12.455]),
   (1, !₂[-0.011, 3.693, 7.753]), (1, !₂[0.016, 2.542, 3.561]), (1, !₂[-0.003, -2.535, -3.559]),
   (1, !₂[-0.021, 3.842, -10.164])]

noncomputable def quantity : ℝ :=
  (molecule 138 69 nuclei).groundEnergy

def Claim (bound : ℝ) : Prop :=
  bound ≤ quantity
```

## Numerical facts

These assertions were checked in ball arithmetic. The proof assumes them, as the proposition `Facts` about exact real numbers, with their definitions in the namespace `Numerics`. A body of `...` stands for an array in the certificate.

```python
# Left out here: 87 repetitive lines, which define qm_gauss_derivative, qm_gauss_coefficient, qm_boys_down, qm_hermite_coulomb, qm_expansion, qm_product, qm_overlap, qm_slopes, qm_triple, qm_cell, qm_below_gaussian, qm_below_shell and more.

@table(34)
def nZ(a: Nat) -> Real:
    return (real(6) if a == 0 else real(6) if a == 1 else real(7) if a == 2 else real(6) if a == 3 else real(6) if a == 4 else real(6) if a == 5 else real(6) if a == 6 else real(6) if a == 7 else real(6) if a == 8 else real(6) if a == 9 else real(6) if a == 10 else real(6) if a == 11 else real(6) if a == 12 else real(6) if a == 13 else real(6) if a == 14 else real(6) if a == 15 else real(7) if a == 16 else real(7) if a == 17 else real(7) if a == 18 else real(6) if a == 19 else real(1) if a == 20 else real(1) if a == 21 else real(1) if a == 22 else real(1) if a == 23 else real(1) if a == 24 else real(1) if a == 25 else real(1) if a == 26 else real(1) if a == 27 else real(1) if a == 28 else real(1) if a == 29 else real(1) if a == 30 else real(1) if a == 31 else real(1) if a == 32 else real(1))
# Left out here: 3 repetitive lines, which define nX.

@table(34)
def ty(a: Nat) -> Nat:
    return 2 if 20 <= a else 1 if a == 2 or a == 16 or a == 17 or a == 18 else 0
@table(34, 34)
def dd(a: Nat, b: Nat) -> Real:
    return sum((nX(a, k) - nX(b, k)) ** 2 for k in range(3))
@table(6, 11)
def nmo(l: Nat, m: Nat) -> Nat:
    return ((1) if l == 0 else (1 if m == 0 else 1 if m == 1 else 1) if l == 1 else (1 if m == 0 else 1 if m == 1 else 3 if m == 2 else 1 if m == 3 else 2) if l == 2 else (2 if m == 0 else 1 if m == 1 else 3 if m == 2 else 3 if m == 3 else 3 if m == 4 else 2 if m == 5 else 2) if l == 3 else (2 if m == 0 else 2 if m == 1 else 3 if m == 2 else 3 if m == 3 else 6 if m == 4 else 3 if m == 5 else 4 if m == 6 else 2 if m == 7 else 3) if l == 4 else (3 if m == 0 else 2 if m == 1 else 5 if m == 2 else 3 if m == 3 else 6 if m == 4 else 6 if m == 5 else 6 if m == 6 else 4 if m == 7 else 5 if m == 8 else 3 if m == 9 else 3))
@table(6, 11, 6, 3)
def pw(l: Nat, m: Nat, u: Nat, k: Nat) -> Nat:
    return ((((0 if k == 0 else 0 if k == 1 else 0))) if l == 0 else (((0 if k == 0 else 1 if k == 1 else 0)) if m == 0 else ((0 if k == 0 else 0 if k == 1 else 1)) if m == 1 else ((1 if k == 0 else 0 if k == 1 else 0))) if l == 1 else (((1 if k == 0 else 1 if k == 1 else 0)) if m == 0 else ((0 if k == 0 else 1 if k == 1 else 1)) if m == 1 else ((2 if k == 0 else 0 if k == 1 else 0) if u == 0 else (0 if k == 0 else 2 if k == 1 else 0) if u == 1 else (0 if k == 0 else 0 if k == 1 else 2)) if m == 2 else ((1 if k == 0 else 0 if k == 1 else 1)) if m == 3 else ((2 if k == 0 else 0 if k == 1 else 0 … (4888 more characters)
def pc0(l: Nat, m: Nat, u: Nat) -> Real:
    return (((real(1))) if l == 0 else ((real(1)) if m == 0 else (real(1)) if m == 1 else (real(1))) if l == 1 else ((real(6)) if m == 0 else (real(3)) if m == 1 else (real(-1/2) if u == 0 else real(-1/2) if u == 1 else real(1)) if m == 2 else (real(3)) if m == 3 else (real(3) if u == 0 else real(-3))) if l == 2 else ((real(45) if u == 0 else real(-15)) if m == 0 else (real(30)) if m == 1 else (real(-3/2) if u == 0 else real(-3/2) if u == 1 else real(6)) if m == 2 else (real(-3/2) if u == 0 else real(-3/2) if u == 1 else real(1)) if m == 3 else (real(-3/2) if u == 0 else real(-3/2) if u == 1 else real(6)) if m == 4 else (real(15) if u == 0 else real(-15)) if m == 5 else (real(15) if u == 0 else real(-45))) if l == 3 else ((real(420) if u == 0 else real(-420)) if m == 0 else (real(315) if u == 0 else real(-105)) if m == 1 else (real(-15) if u == 0 else real(-15) if u == 1 else real(90)) if m == 2 else (real(-15/2) if u == 0 else real(-15/2) if u == 1 else real(10)) if m == 3 else (real(3/8) if u == 0 else real(3/4) if u == 1 else real(-3) if u == 2 else real(3/8) if u == 3 else real(-3) if u == 4 else real(1)) if m == 4 else (real(-15/2) if u == 0 else real(-15/2) if u == 1 else real(10)) if m == 5 else (real(-15/2) if u == 0 else real(45) if u == 1 else real(15/2) if u == 2 else real(-45)) if m == 6 else (real(105) if u == 0 else real(-315)) if m == 7 else (real(105) if u == 0 else real(-630) if u == 1 else real(105))) if l == 4 else ((real(4725) if u == 0 else real(-9450) if u == 1 else real(945)) if m == 0 else (real(3780) if u == 0 else real(-3780)) if m == 1 else (real(-315/2) if u == 0 else real(-105) if u == 1 else real(1260) if u == 2 else real(105/2) if u == 3 else real(-420)) if m == 2 else (real(-105) if u == 0 else real(-105) if u == 1 else real(210)) if m == 3 else (real(15/8) if u == 0 else real(15/4) if u == 1 else real(-45/2) if u == 2 else real(15/8) if u == 3 else real(-45/2) if u == 4 else real(15)) if m == 4 else (real(15/8) if u == 0 else real(15/4) if u == 1 else real(-5) if u == 2 else real(15/8) if u == 3 else real(-5) if u == 4 else real(1)) if m == 5 else (real(15/8) if u == 0 else real(15/4) if u == 1 else real(-45/2) if u == 2 else real(15/8) if u == 3 else real(-45/2) if u == 4 else real(15)) if m == 6 else (real(-105/2) if u == 0 else real(105) if u == 1 else real(105/2) if u == 2 else real(-105)) if m == 7 else (real(-105/2) if u == 0 else real(105) if u == 1 else real(420) if u == 2 else real(315/2) if u == 3 else real(-1260)) if m == 8 else (real(945) if u == 0 else real(-5670) if u == 1 else real(945)) if m == 9 else (real(945) if u == 0 else real(-9450) if u == 1 else real(4725))))
def hnorm(l: Nat, a: Nat) -> Real:
    return sqrt((2 * real(l) + 1) * factorial(l - a) / ((real(4) if a == 0 else real(2)) * pi * factorial(l + a)))
@table(6, 11, 6)
def pc(l: Nat, m: Nat, u: Nat) -> Real:
    return hnorm(l, (m - l) + (l - m)) * pc0(l, m, u)
def NA() -> Nat: ...
def NB() -> Nat: ...
def kap() -> Real: ...
def lex(t: Nat, e: Nat) -> Real: ...
@table(3, NA())
def al(t: Nat, e: Nat) -> Real:
    return exp(lex(t, e))
@table(3, NB())
def be(t: Nat, j: Nat) -> Real:
    return 0 if j == 30 else al(t, j)

def opc(t: Nat, l: Nat, e: Nat, j: Nat, k: Nat, w: Real, v: Real) -> Real:
    return w * (al(t, e) * (2 * real(l) + 3) + be(t, j) * l) + v if k == 0 else -2 * w * al(t, e) * (al(t, e) + be(t, j))
def rmom(n: Nat, a: Real) -> Real:
    return sqrt(pi / a) / 2 * prod(2 * i + 1 for i in range(n + 1)) / (2 * a) ** (n + 1)

def bgau(c: Real, a: Real, n: Nat, r: Real, R: Real, k: Nat) -> Real:
    return (c if k == 0 else 0) if a == 0 else qm_below_gaussian(c, a, n, r, R, k)
def nx(t: Nat, l: Nat) -> Nat: ...
def ng(t: Nat, l: Nat) -> Nat: ...
def nq(t: Nat, l: Nat) -> Nat: ...
def NF() -> Nat: ...
def gex(t: Nat, l: Nat, k: Nat) -> Nat: ...
def rc(t: Nat, l: Nat, k: Nat, e: Nat) -> Real: ...
def uq(t: Nat, l: Nat, k: Nat, e: Nat) -> Real: ...
def bz(t: Nat, l: Nat, k: Nat, e: Nat) -> Real: ...
def TZ(t: Nat, l: Nat, a: Nat, i: Nat) -> Real: ...
def Pc(t: Nat, j: Nat) -> Real: ...
def Wc(t: Nat, j: Nat) -> Real: ...
def eps(t: Nat) -> Real: ...
def ep2(t: Nat) -> Real: ...
def gam(t: Nat) -> Real: ...
def dlt(t: Nat) -> Real: ...
def lam() -> Real: ...
def eta() -> Real: ...
def FM(t: Nat, l: Nat, a: Nat, b: Nat) -> Real: ...
def NM(t: Nat, l: Nat, a: Nat, b: Nat) -> Real: ...
def UM(t: Nat, l: Nat, a: Nat, b: Nat) -> Real: ...
def NR() -> Nat: ...
def rm(i: Nat) -> Real: ...
def rA(t: Nat, l: Nat, i: Nat) -> Real: ...
def cut(t: Nat, l: Nat, k: Nat) -> Nat: ...
def cB(t: Nat, l: Nat, i: Nat) -> Real: ...
def rB(t: Nat, l: Nat, i: Nat) -> Real:
    return rA(t, l, i + 1) if sum(1 if cut(t, l, k) == i + 1 else 0 for k in range(nq(t, l))) == 0 else sum(cB(t, l, k) if cut(t, l, k) == i + 1 else 0 for k in range(nq(t, l)))
def rM(t: Nat, l: Nat, i: Nat) -> Real:
    return 1.000001 * max(abs(rB(t, l, i)) / rm(i + 1), 0 if i == 0 else abs(rA(t, l, i)) / rm(i))
def NP() -> Nat: ...
def pm(i: Nat) -> Real: ...
def one(j: Nat) -> Real:
    return real(1) if j == 30 else real(0)
def nf(t: Nat, l: Nat) -> Nat:
    return nx(t, l) + ng(t, l) + nq(t, l)
@table(3, NB())
def Uc(t: Nat, j: Nat) -> Real:
    return Pc(t, j) + eps(t) * one(j)
@table(3, NA())
def Bc(t: Nat, j: Nat) -> Real:
    return pc(0, 0, 0) * rc(t, 0, nx(t, 0), j) if j < NA() else 0
@table(3, NB())
def Vc(t: Nat, j: Nat) -> Real:
    return ep2(t) * one(j) + (-(1 + dlt(t) + lam()) * Uc(t, j) + -gam(t) * Bc(t, j))
@table(3, NR())
def wlo(t: Nat, i: Nat) -> Real:
    return sum(0 if Wc(t, j) == 0 else Wc(t, j) * exp(-be(t, j) * (rm(i + 1) if 0 < Wc(t, j) else rm(i)) ** 2) for j in range(NB()))
@table(3, NR())
def vlo(t: Nat, i: Nat) -> Real:
    return sum(0 if Vc(t, j) == 0 else Vc(t, j) * exp(-be(t, j) * (rm(i + 1) if 0 < Vc(t, j) else rm(i)) ** 2) for j in range(NB()))
@table(3, 8, NA(), NB(), NA(), NB())
def RM(t: Nat, n: Nat, e: Nat, j: Nat, f: Nat, i: Nat) -> Real:
    return rmom(n, al(t, e) + be(t, j) + (al(t, f) + be(t, i)))
@table(3, 6, NF(), NA(), NB(), 2)
def HC(t: Nat, l: Nat, i: Nat, e: Nat, j: Nat, k: Nat) -> Real:
    return (rc(t, l, i, e) * opc(t, l, e, j, k, 1 * one(j), kap() * one(j)) if i < nx(t, l) else
      (real(1) if e == gex(t, l, i - nx(t, l)) else real(0)) * opc(t, l, e, j, k, 0 * one(j), 1 * one(j)) if i < nx(t, l) + ng(t, l) else
      uq(t, l, i - (nx(t, l) + ng(t, l)), e) * opc(t, l, e, j, k, Wc(t, j), Vc(t, j)))
@table(3, 6, NF(), NA(), NB(), 2)
def PB(t: Nat, l: Nat, a: Nat, e: Nat, j: Nat, k: Nat) -> Real:
    return bz(t, l, a, e) * opc(t, l, e, j, k, 0 * one(j), Pc(t, j))
@table(3, 6, NF(), NA(), NB(), 2)
def EC(t: Nat, l: Nat, a: Nat, e: Nat, j: Nat, k: Nat) -> Real:
    return sum(TZ(t, l, a, i) * HC(t, l, i, e, j, k) for i in range(nf(t, l))) - PB(t, l, a, e, j, k)
@table(3, 6, NF(), NA(), NB(), 2)
def EH(t: Nat, l: Nat, a: Nat, e: Nat, j: Nat, k: Nat) -> Real:
    return sum(0 if EC(t, l, a, f, i, n) == 0 else EC(t, l, a, f, i, n) * RM(t, l + k + n, e, j, f, i) for f in range(NA()) for i in range(NB()) for n in range(2)) if a < nf(t, l) and sum(0 if EC(t, l, b, e, j, k) == 0 else 1 for b in range(nf(t, l))) != 0 else 0
@table(3, 6, NF(), NA())
def PH(t: Nat, l: Nat, a: Nat, f: Nat) -> Real:
    return sum(PB(t, l, a, e, j, k) * RM(t, l + k, e, j, f, 30) for e in range(NA()) for j in range(NB()) for k in range(2))
def GZ(t: Nat, l: Nat, a: Nat, b: Nat) -> Real:
    return sum(bz(t, l, b, f) * PH(t, l, a, f) for f in range(NA())) + sum(EC(t, l, a, e, j, k) * EH(t, l, b, e, j, k) for e in range(NA()) for j in range(NB()) for k in range(2)) / eps(t)
def QZ(t: Nat, l: Nat, a: Nat, b: Nat) -> Real:
    return sum(uq(t, l, b, f) * sum(uq(t, l, a, e) * opc(t, l, e, j, k, Wc(t, j), Vc(t, j)) * RM(t, l + k, e, j, f, 30) for e in range(NA()) for j in range(NB()) for k in range(2)) for f in range(NA()))
def TT(t: Nat, l: Nat, c: Real, x: Real, y: Real, z: Real, i: Nat, j: Nat) -> Real:
    return c * sum(TZ(t, l, a, i) * TZ(t, l, a, j) for a in range(nf(t, l))) + ((x if i < nx(t, l) and j < nx(t, l) else 0) +
      ((y * UM(t, l, i - nx(t, l), j - nx(t, l)) if nx(t, l) <= i and nx(t, l) <= j and i < nx(t, l) + ng(t, l) and j < nx(t, l) + ng(t, l) else 0) + ((z if nx(t, l) + ng(t, l) <= i else 0) if i == j else 0)))
def Pmin(t: Nat, r: Real, R: Real, k: Nat) -> Real:
    return sum(bgau(Pc(t, j), be(t, j), 8, r, R, k) for j in range(NB()))
assert 30 < NB() and (NB() <= NA() and all(rc(t, 0, nx(t, 0), e) == 0 or e < 30 for t in range(3) for e in range(NA()))) and all(0 < dlt(t) for t in range(3)) and 0 <= lam() and 0 <= eta() and 0 < NP() and pm(0) == 0 and pm(NP()) == 0 and rm(0) == 0 and 0 <= rm(NR())
assert all(0 < eps(t) and nq(t, 6) == 0 and all(0 <= Wc(t, j) and 0 <= Bc(t, j) for j in range(NB())) for t in range(3))
assert all(0 <= Pmin(t, pm(i), pm(i + 1), 0) + sum(min(0, Pmin(t, pm(i), pm(i + 1), k + 1)) for k in range(8)) for t in range(3) for i in range(NP()))
assert all(rA(t, l, 0) == 0 and 0 <= rA(t, l, NR()) and 0 <= sum(Vc(t, j) if j == 30 else min(0, Vc(t, j)) * exp(-be(t, j) * rm(NR()) ** 2) for j in range(NB())) and all(
    0 <= rm(i) and rm(i) < rm(i + 1) and 0 < wlo(t, i) and abs(rA(t, l, i)) <= rM(t, l, i) * rm(i) and abs(rB(t, l, i)) <= rM(t, l, i) * rm(i + 1)
    and (rB(t, l, i) - rA(t, l, i)) / (rm(i + 1) - rm(i)) + 2 * rM(t, l, i) ** 2 / wlo(t, i) <= wlo(t, i) * (real(l) * (real(l) + 1)) / 2 + min(vlo(t, i) * rm(i) ** 2, vlo(t, i) * rm(i + 1) ** 2)
    and (rA(t, l, i + 1) <= rB(t, l, i) or sum(1 if cut(t, l, k) == i + 1 else 0 for k in range(nq(t, l))) != 0) for i in range(NR())) for t in range(3) for l in range(7))
assert all(psd(nq(t, l), lambda a, b: -QZ(t, l, a, b) - (real(1) if a == b else real(0))) for t in range(3) for l in range(6))
assert all(psd(nf(t, l), lambda a, b: (real(1) if a == b else real(0)) - GZ(t, l, a, b)) for t in range(3) for l in range(6))
assert all(psd(nf(t, l), lambda i, j: TT(t, l, 1, -FM(t, l, i, j), 0, 0, i, j)) for t in range(3) for l in range(6))
assert all(psd(nf(t, l), lambda i, j: TT(t, l, eta(), -NM(t, l, i, j), 1, 0, i, j)) for t in range(3) for l in range(6))
assert all(psd(nf(t, l), lambda i, j: TT(t, l, lam(), dlt(t) * FM(t, l, i, j) + NM(t, l, i, j) + (real(1) if i == j else real(0)), 0, -1, i, j)) for t in range(3) for l in range(6))
assert all(gex(t, l, k) < NA() for t in range(3) for l in range(6) for k in range(ng(t, l)))

def NS() -> Nat: ...
def NX() -> Nat: ...
def N1() -> Nat: ...
def Nb() -> Nat: ...
def sa(s: Nat) -> Nat: ...
def sl(s: Nat) -> Nat: ...
def sk(s: Nat) -> Nat: ...
def fs(i: Nat) -> Nat: ...
def fm(i: Nat) -> Nat: ...
def fa(i: Nat) -> Nat:
    return sa(fs(i))
def fl(i: Nat) -> Nat:
    return sl(fs(i))
def fk(i: Nat) -> Nat:
    return sk(fs(i))
@table(NS(), NA())
def hco(s: Nat, e: Nat) -> Real:
    return rc(ty(sa(s)), sl(s), sk(s), e) / (-2 * al(ty(sa(s)), e)) ** sl(s)
@table(34, NA(), 34, NA())
def RE(B: Nat, f: Nat, A: Nat, e: Nat) -> Real:
    return sqrt(pi / (al(ty(A), e) + al(ty(B), f))) ** 3 * exp(-(al(ty(A), e) * al(ty(B), f) / (al(ty(A), e) + al(ty(B), f))) * dd(A, B))
@table(3, NA(), 13, 3, NA())
def RP(u: Nat, f: Nat, n: Nat, t: Nat, e: Nat) -> Real:
    return (-2 * (al(t, e) * al(u, f) / (al(t, e) + al(u, f)))) ** n
def R0(n: Nat, A: Nat, B: Nat, f: Nat, e: Nat) -> Real:
    return RE(B, f, A, e) * RP(ty(B), f, n, ty(A), e)
def R1(s: Nat, n: Nat, B: Nat, f: Nat) -> Real:
    return sum(0 if hco(s, e) == 0 else hco(s, e) * R0(n, sa(s), B, f, e) for e in range(NA()))
def R2(s: Nat, z: Nat, n: Nat) -> Real:
    return sum(0 if hco(z, f) == 0 else hco(z, f) * R1(s, n, sa(z), f) for f in range(NA()))
@table(34, 34, 3, 13, 13)
def gco(A: Nat, B: Nat, k: Nat, t: Nat, n: Nat) -> Real:
    return qm_gauss_coefficient(t, n, nX(A, k) - nX(B, k))
def OV(s: Nat, z: Nat, t: Nat, u: Nat, v: Nat) -> Real:
    return sum(0 if 2 * a < t else gco(sa(s), sa(z), 0, t, a) * sum(0 if 2 * b < u else gco(sa(s), sa(z), 1, u, b) * sum(0 if 2 * c < v else gco(sa(s), sa(z), 2, v, c) * R2(s, z, a + b + c) for c in range(v + 1)) for b in range(u + 1)) for a in range(t + 1))
@table(4)
def scf(d: Nat) -> Real:
    return kap() if d == 3 else -1 / 2
def pws(i: Nat, u: Nat, d: Nat, k: Nat) -> Nat:
    return pw(fl(i), fm(i), u, k) + (2 if k == d else 0)
def OD(i: Nat, j: Nat, d: Nat, c: Nat) -> Real:
    return sum(pc(fl(i), fm(i), u) * ((-1) ** (pws(i, u, d, 0) + pws(i, u, d, 1) + pws(i, u, d, 2)) * sum(pc(fl(j), fm(j), v) * OV(fs(i), fs(j), pws(i, u, d, 0) + pws(j, v, c, 0), pws(i, u, d, 1) + pws(j, v, c, 1), pws(i, u, d, 2) + pws(j, v, c, 2)) for v in range(nmo(fl(j), fm(j))))) for u in range(nmo(fl(i), fm(i))))
def G0(i: Nat, j: Nat) -> Real:
    return sum(scf(d) * OD(i, j, d, 3) for d in range(4)) if j <= i else 0
def GGo(i: Nat, j: Nat) -> Real:
    return G0(i, j) if j <= i else G0(j, i)
def H0(i: Nat, j: Nat) -> Real:
    return sum(scf(d) * sum(scf(c) * OD(i, j, d, c) for c in range(4)) for d in range(4)) if j <= i else 0
def HHo(i: Nat, j: Nat) -> Real:
    return H0(i, j) if j <= i else H0(j, i)
@table(3, NA(), 3, NA(), 3, NB())
def qi(t: Nat, e: Nat, u: Nat, f: Nat, v: Nat, j: Nat) -> Real:
    return 1 / (al(t, e) + al(u, f) + be(v, j))
@table(3, NA(), 3, NA(), 3, NB())
def qw(t: Nat, e: Nat, u: Nat, f: Nat, v: Nat, j: Nat) -> Real:
    return Uc(v, j) * sqrt(pi / (al(t, e) + al(u, f) + be(v, j))) ** 3
@table(34, 34, 3, NB())
def bd(A: Nat, C: Nat, k: Nat, j: Nat) -> Real:
    return be(ty(C), j) * (nX(C, k) - nX(A, k))
@table(34, 34, 3, NA())
def ad(A: Nat, C: Nat, k: Nat, j: Nat) -> Real:
    return al(ty(C), j) * (nX(C, k) - nX(A, k))
def ex2(i: Nat, n: Nat, h: Real, u: Real, v: Real) -> Real:
    return u * v + h if i == 1 and n == 1 else u * u + h if i == 2 and n == 0 else v * v + h if i == 0 and n == 2 else qm_expansion(i, n, 0, h, u, v)
def ex1(i: Nat, n: Nat, h: Real, A: Nat, B: Nat, C: Nat, k: Nat, e: Nat, f: Nat, j: Nat) -> Real:
    return (1 if i + n == 0 else (ad(A, B, k, f) + bd(A, C, k, j)) * h if i == 1 and n == 0 else (ad(B, A, k, e) + bd(B, C, k, j)) * h if i == 0 and n == 1 else
      ex2(i, n, h / 2, (ad(A, B, k, f) + bd(A, C, k, j)) * h, (ad(B, A, k, e) + bd(B, C, k, j)) * h))
def U3(C: Nat, A: Nat, l: Nat, m: Nat, e: Nat, B: Nat, n: Nat, o: Nat, f: Nat) -> Real:
    x = -(al(ty(A), e) * al(ty(B), f) * dd(A, B))
    y = al(ty(A), e) * dd(A, C) + al(ty(B), f) * dd(B, C)
    return sum(0 if Uc(ty(C), j) == 0 else qw(ty(A), e, ty(B), f, ty(C), j) * exp((x - be(ty(C), j) * y) * qi(ty(A), e, ty(B), f, ty(C), j)) *
      sum(pc(l, m, u) * sum(pc(n, o, v) * (ex1(pw(l, m, u, 0), pw(n, o, v, 0), qi(ty(A), e, ty(B), f, ty(C), j), A, B, C, 0, e, f, j) * ex1(pw(l, m, u, 1), pw(n, o, v, 1), qi(ty(A), e, ty(B), f, ty(C), j), A, B, C, 1, e, f, j) * ex1(pw(l, m, u, 2), pw(n, o, v, 2), qi(ty(A), e, ty(B), f, ty(C), j), A, B, C, 2, e, f, j)) for v in range(nmo(n, o))) for u in range(nmo(l, m))) for j in range(NB()))
@table(NX() + Nb(), NA())
def fc(i: Nat, e: Nat) -> Real:
    return rc(ty(fa(i)), fl(i), fk(i), e)
def UF(C: Nat, i: Nat, j: Nat) -> Real:
    return sum(0 if fc(i, e) == 0 else fc(i, e) * sum(0 if fc(j, f) == 0 else fc(j, f) * U3(C, fa(i), fl(i), fm(i), e, fa(j), fl(j), fm(j), f) for f in range(NA())) for e in range(NA()))
def S3(a: Real, b: Real, c: Real, A: Nat, B: Nat, C: Nat) -> Real:
    return sqrt(pi / (a + b + c)) ** 3 * exp(-(a * b * dd(A, B) + c * (a * dd(A, C) + b * dd(B, C))) / (a + b + c))
def UUB(A: Nat, B: Nat, C: Nat) -> Real:
    return sum(0 if Bc(ty(A), e) == 0 else Bc(ty(A), e) * sum(0 if Uc(ty(B), f) == 0 else Uc(ty(B), f) * sum(0 if Uc(ty(C), j) == 0 else Uc(ty(C), j) * S3(al(ty(A), e), be(ty(B), f), be(ty(C), j), A, B, C) for j in range(NB())) for f in range(NB())) for e in range(NA()))
@table(NS(), 34, 13, NA())
def R1t(s: Nat, B: Nat, n: Nat, f: Nat) -> Real:
    return R1(s, n, B, f) if n <= sl(s) + 7 else 0
@table(NS(), NS(), 13)
def R2t(s: Nat, z: Nat, n: Nat) -> Real:
    return sum(0 if hco(z, f) == 0 else hco(z, f) * (R1t(s, sa(z), n, f) if n <= sl(s) + 7 else R1(s, n, sa(z), f)) for f in range(NA())) if z <= s + 15 and n <= sl(s) + min(sl(z) + 4, 7) else 0
def R2f(s: Nat, z: Nat, n: Nat) -> Real:
    return R2t(s, z, n) if z <= s + 15 and n <= sl(s) + min(sl(z) + 4, 7) else R2(s, z, n)
def OVn(A: Nat, B: Nat, t: Nat, u: Nat, v: Nat, n: Nat) -> Real:
    return sum(0 if 2 * a < t else gco(A, B, 0, t, a) * sum(0 if 2 * b < u else gco(A, B, 1, u, b) * (gco(A, B, 2, v, n - (a + b)) if a + b <= n and n <= a + b + v else 0) for b in range(u + 1)) for a in range(t + 1))
def ODn(i: Nat, j: Nat, d: Nat, c: Nat, n: Nat) -> Real:
    return sum(pc(fl(i), fm(i), u) * ((-1) ** (pws(i, u, d, 0) + pws(i, u, d, 1) + pws(i, u, d, 2)) * sum(pc(fl(j), fm(j), v) * OVn(fa(i), fa(j), pws(i, u, d, 0) + pws(j, v, c, 0), pws(i, u, d, 1) + pws(j, v, c, 1), pws(i, u, d, 2) + pws(j, v, c, 2), n) for v in range(nmo(fl(j), fm(j))))) for u in range(nmo(fl(i), fm(i))))
def NC() -> Nat: ...
def NC1() -> Nat: ...
def chn(i: Nat) -> Nat: ...
def rep(c: Nat) -> Nat: ...
@table(NC(), NC(), 13)
def AG(a: Nat, b: Nat, n: Nat) -> Real:
    return sum(scf(d) * ODn(rep(a), rep(b), d, 3, n) for d in range(4)) if b <= a and n < fl(rep(a)) + fl(rep(b)) + 3 else 0
@table(NC1(), NC1(), 9)
def AH(a: Nat, b: Nat, n: Nat) -> Real:
    return sum(scf(d) * sum(scf(c) * ODn(rep(a), rep(b), d, c, n) for c in range(4)) for d in range(4)) if b <= a and n < fl(rep(a)) + fl(rep(b)) + 5 else 0
@table(NX() + Nb(), NX() + Nb())
def G1(i: Nat, j: Nat) -> Real:
    return (sum(AG(chn(i), chn(j), n) * R2f(fs(i), fs(j), n) for n in range(fl(i) + fl(j) + 3)) if chn(j) <= chn(i) and fa(rep(chn(i))) == fa(i) and fl(rep(chn(i))) == fl(i) and fm(rep(chn(i))) == fm(i) and fa(rep(chn(j))) == fa(j) and fl(rep(chn(j))) == fl(j) and fm(rep(chn(j))) == fm(j) else G0(i, j)) if j <= i else 0
@table(N1(), N1())
def H1(i: Nat, j: Nat) -> Real:
    return (sum(AH(chn(i), chn(j), n) * R2f(fs(i), fs(j), n) for n in range(fl(i) + fl(j) + 5)) if chn(j) <= chn(i) and fa(rep(chn(i))) == fa(i) and fl(rep(chn(i))) == fl(i) and fm(rep(chn(i))) == fm(i) and fa(rep(chn(j))) == fa(j) and fl(rep(chn(j))) == fl(j) and fm(rep(chn(j))) == fm(j) else H0(i, j)) if j <= i else 0
def GG(i: Nat, j: Nat) -> Real:
    return G1(i, j) if j <= i else G1(j, i)
def HH(i: Nat, j: Nat) -> Real:
    return H1(i, j) if j <= i else H1(j, i)
def NST() -> Nat: ...
def sti(A: Nat, e: Nat) -> Nat: ...
def stA(s: Nat) -> Nat: ...
def stE(s: Nat) -> Nat: ...
def stL(s: Nat) -> Nat: ...
def Mo(C: Nat, A: Nat, e: Nat, B: Nat, f: Nat, k: Nat) -> Real:
    x = -(al(ty(A), e) * al(ty(B), f) * dd(A, B))
    y = al(ty(A), e) * dd(A, C) + al(ty(B), f) * dd(B, C)
    return sum(0 if Uc(ty(C), j) == 0 else qw(ty(A), e, ty(B), f, ty(C), j) * exp((x - be(ty(C), j) * y) * qi(ty(A), e, ty(B), f, ty(C), j)) * qi(ty(A), e, ty(B), f, ty(C), j) ** k for j in range(NB()))
@table(NST(), NST(), 34, 7)
def MT(s: Nat, z: Nat, C: Nat, k: Nat) -> Real:
    return Mo(C, stA(s), stE(s), stA(z), stE(z), k) if stA(z) <= stA(s) and k <= stL(s) + stL(z) else 0
def Mf(C: Nat, A: Nat, e: Nat, B: Nat, f: Nat, k: Nat) -> Real:
    s = sti(A, e)
    z = sti(B, f)
    return MT(s, z, C, k) if (stA(z) <= stA(s) and k <= stL(s) + stL(z)) and stA(s) == A and stE(s) == e and stA(z) == B and stE(z) == f else Mo(C, A, e, B, f, k)
@table(34, 34, 3)
def dX(A: Nat, C: Nat, d: Nat) -> Real:
    return nX(C, d) - nX(A, d)
def OS(g: Nat, C: Nat, A: Nat, e: Nat, B: Nat, f: Nat, d: Nat, i: Nat, n: Nat, p: Nat, q: Nat, r: Nat, s: Nat, k: Nat) -> Real:
    return Mf(C, A, e, B, f, k) if i + n + p + q + r + s == 0 else 0 if g == 0 else OS(g - 1, C, A, e, B, f, d + 1, p, q, r, s, 0, 0, k) if i + n == 0 else (
      dX(B, C, d) * OS(g - 1, C, A, e, B, f, d, 0, n - 1, p, q, r, s, k) + (ad(C, A, d, e) + ad(C, B, d, f)) * OS(g - 1, C, A, e, B, f, d, 0, n - 1, p, q, r, s, k + 1) + (0 if n == 1 else real(n - 1) / 2 * OS(g - 1, C, A, e, B, f, d, 0, n - 2, p, q, r, s, k + 1))) if i == 0 else (
      dX(A, C, d) * OS(g - 1, C, A, e, B, f, d, i - 1, n, p, q, r, s, k) + (ad(C, A, d, e) + ad(C, B, d, f)) * OS(g - 1, C, A, e, B, f, d, i - 1, n, p, q, r, s, k + 1) + ((0 if i == 1 else real(i - 1) / 2 * OS(g - 1, C, A, e, B, f, d, i - 2, n, p, q, r, s, k + 1)) if n == 0 else (0 if i == 1 else real(i - 1) / 2 * OS(g - 1, C, A, e, B, f, d, i - 2, n, p, q, r, s, k + 1)) + real(n) / 2 * OS(g - 1, C, A, e, B, f, d, i - 1, n - 1, p, q, r, s, k + 1)))
def U3f(C: Nat, A: Nat, l: Nat, m: Nat, e: Nat, B: Nat, n: Nat, o: Nat, f: Nat) -> Real:
    return sum(pc(l, m, u) * sum(pc(n, o, v) * OS(9, C, A, e, B, f, 0, pw(l, m, u, 0), pw(n, o, v, 0), pw(l, m, u, 1), pw(n, o, v, 1), pw(l, m, u, 2), pw(n, o, v, 2), 0) for v in range(nmo(n, o))) for u in range(nmo(l, m))) if l <= 3 and n <= 3 else U3(C, A, l, m, e, B, n, o, f)
def fe(i: Nat, a: Nat) -> Nat: ...
def fne(i: Nat) -> Nat: ...
@table(NX() + Nb())
def fok(i: Nat) -> Nat:
    return sum(0 if fc(i, e) == 0 or sum(1 if fe(i, a) == e else 0 for a in range(fne(i))) == 1 else 1 for e in range(NA())) + sum(0 if fe(i, a) < NA() else 1 for a in range(fne(i)))
def UFf(C: Nat, i: Nat, j: Nat) -> Real:
    return sum(fc(i, fe(i, a)) * sum(fc(j, fe(j, b)) * U3f(C, fa(i), fl(i), fm(i), fe(i, a), fa(j), fl(j), fm(j), fe(j, b)) for b in range(fne(j))) for a in range(fne(i))) if fok(i) == 0 and fok(j) == 0 else UF(C, i, j)

def cb() -> Real: ...
def xc(k: Nat) -> Real: ...
def th() -> Real: ...
def ichi(s: Real) -> Real:
    z = 1 - exp(-cb() * s)
    return sum(xc(k) * z ** k for k in range(12))
def prof(c: Nat, A: Nat, s: Real) -> Real:
    return (1 / ichi(s) if A < 20 else 0) if c == 0 else sum(0 if Wc(ty(A), j) == 0 else Wc(ty(A), j) * exp(-be(ty(A), j) * s) for j in range(NB()))
def crude(c: Nat, y: Real, z: Real, h: Real) -> Real:
    return sum(prof(c, A, max(0, abs(y - nX(A, 1)) - h) ** 2 + max(0, abs(z - nX(A, 2)) - h) ** 2) for A in range(34))
def tree(d: Nat, c: Nat, b: Real, y: Real, z: Real, h: Real) -> Nat:
    return 0 if crude(c, y, z, h) <= b else 1 if d == 0 else (tree(d - 1, c, b, y - h / 2, z - h / 2, h / 2) + tree(d - 1, c, b, y - h / 2, z + h / 2, h / 2) + tree(d - 1, c, b, y + h / 2, z - h / 2, h / 2) + tree(d - 1, c, b, y + h / 2, z + h / 2, h / 2))
assert 0 < cb() and 0 < xc(0) and all(0 <= xc(k) for k in range(12))
assert all(abs(nX(A, k)) <= 16 for A in range(34) for k in range(3))
assert tree(17, 0, 1, 0, 0, 16) == 0
assert tree(15, 1, th(), 0, 0, 16) == 0

def idx(A: Nat, l: Nat, m: Nat, k: Nat) -> Nat: ...
def co(A: Nat) -> Nat: ...
def ow(b: Nat) -> Nat: ...
def lb(b: Nat) -> Real: ...
def XC(k: Nat, b: Nat) -> Real: ...
def NK() -> Nat: ...
def DM(k: Nat, i: Nat) -> Real: ...
def eH(t: Nat) -> Real: ...
hT = 8 * sum(eH(ty(A)) for A in range(34))
thp = 1 - th() - hT
assert 0 < thp and 0 <= kap() and N1() <= NX() and sum(ep2(ty(A)) for A in range(34)) <= kap() * th()
assert all(fl(i) < 6 and fm(i) < 2 * fl(i) + 1 for i in range(NX() + Nb()))
assert all(fa(i) < 34 and fk(i) < nx(ty(fa(i)), fl(i)) and idx(fa(i), fl(i), fm(i), fk(i)) == i for i in range(NX()))
assert all(idx(A, l, m, k) < NX() and fa(idx(A, l, m, k)) == A and fl(idx(A, l, m, k)) == l and fm(idx(A, l, m, k)) == m and fk(idx(A, l, m, k)) == k for A in range(34) for l in range(6) for m in range(2 * l + 1) for k in range(nx(ty(A), l)))
assert all(FM(t, l, a, b) == FM(t, l, b, a) and NM(t, l, a, b) == NM(t, l, b, a) for t in range(3) for l in range(6) for a in range(nx(t, l)) for b in range(nx(t, l)))
assert all(ow(b) < 20 for b in range(Nb())) and all(0 <= gam(t) for t in range(3)) and all(co(A) < Nb() and 0 < gam(ty(A)) and fa(NX() + co(A)) == A and fl(NX() + co(A)) == 0 and fm(NX() + co(A)) == 0 and fk(NX() + co(A)) == nx(ty(A), 0) for A in range(20))
def bmu(A: Nat, b: Nat) -> Real:
    return 0 if ow(b) == A else lb(b)
@table(Nb(), NX())
def GX(b: Nat, i: Nat) -> Real:
    return GG(i, NX() + b)
@table(NX() + Nb(), Nb())
def GY(i: Nat, b: Nat) -> Real:
    return GG(i, NX() + b)
@table(NX() + Nb(), Nb())
def ZZ(i: Nat, k: Nat) -> Real:
    return sum(XC(k, b) * GY(i, b) for b in range(k + 1))
@table(Nb(), Nb())
def ZB(k: Nat, b: Nat) -> Real:
    return ZZ(NX() + b, k)
@table(Nb(), Nb())
def EE(k: Nat, n: Nat) -> Real:
    return sum(XC(k, b) * ZB(n, b) for b in range(k + 1))
assert psd(Nb(), lambda k, n: (real(1) if k == n else real(0)) - EE(k, n))
def srch(d: Nat, n: Nat, x: Real) -> Nat:
    return n if d == 0 else srch(d - 1, n + 2 ** (d - 1) if real(n + 2 ** (d - 1)) < x else n, x)
@table(NX(), Nb())
def ZN(i: Nat, k: Nat) -> Nat:
    return srch(52, 0, (ZZ(i, k) + 4) * 562949953421312 + 0.4337)
@table(NX(), Nb())
def Zh(i: Nat, k: Nat) -> Nat:
    return ZN(i, k) // 67108864
@table(NX(), Nb())
def Zl(i: Nat, k: Nat) -> Nat:
    return ZN(i, k) % 67108864
def ZR(i: Nat, k: Nat) -> Real:
    return (real(Zh(i, k)) * 67108864 + Zl(i, k)) / 562949953421312 - 4
@table(NX())
def ZS(i: Nat) -> Real:
    return sum(ZR(i, k) for k in range(Nb()))
EF = sum((ZZ(i, k) - ZR(i, k)) ** 2 for k in range(Nb()) for i in range(NX()))
@table(NX(), NX())
def ZP(i: Nat, j: Nat) -> Real:
    return ((real(sum(Zh(i, k) * Zh(j, k) for k in range(Nb()))) * 67108864 + sum(Zh(i, k) * Zl(j, k) + Zl(i, k) * Zh(j, k) for k in range(Nb()))) * 67108864 + sum(Zl(i, k) * Zl(j, k) for k in range(Nb()))) / real(562949953421312) ** 2 - 4 * (ZS(i) + ZS(j)) - 16 * real(Nb()) if j <= i else 0
def AM(i: Nat, j: Nat) -> Real:
    return (1 - 1 / thp * (1000000000 * EF) if i == j else 0) - 1 / thp * (GG(i, j) - 0.999999999 * (ZP(i, j) if j <= i else ZP(j, i)))
@table(Nb(), Nb(), 34)
def U0(b: Nat, c: Nat, A: Nat) -> Real:
    return UFf(A, NX() + b, NX() + c) if c <= b else 0
def US(A: Nat, b: Nat, c: Nat) -> Real:
    return U0(b, c, A) if c <= b else U0(c, b, A)
@table(20)
def crB(B: Nat) -> Real:
    return sum(0 if B == A or B == C else UUB(B, A, C) for A in range(34) for C in range(34)) / gam(ty(B))
def GMk(b: Nat, A: Nat, i: Nat) -> Real:
    return GX(b, i) - bmu(A, b) * GX(co(ow(b)), i)
@table(Nb(), NX())
def GD(b: Nat, i: Nat) -> Real:
    return 1 / dlt(ty(fa(i))) * GMk(b, fa(i), i)
@table(Nb(), NX())
def NG(b: Nat, i: Nat) -> Real:
    return sum(NM(ty(fa(i)), fl(i), fk(i), k) * GX(b, idx(fa(i), fl(i), fm(i), k)) for k in range(nx(ty(fa(i)), fl(i))))
@table(Nb(), NX())
def FG(b: Nat, i: Nat) -> Real:
    return sum(FM(ty(fa(i)), fl(i), fk(i), k) * GMk(b, fa(i), idx(fa(i), fl(i), fm(i), k)) for k in range(nx(ty(fa(i)), fl(i))))
@table(Nb(), NX())
def NFG(b: Nat, i: Nat) -> Real:
    return NG(b, i) + 1 / dlt(ty(fa(i))) * FG(b, i)
@table(NK(), Nb())
def MB(k: Nat, b: Nat) -> Real:
    return sum(DM(k, i) * GX(b, i) for i in range(N1()))
@table(Nb(), NX())
def BB(b: Nat, i: Nat) -> Real:
    return NG(b, i) - FG(b, i) + (sum(DM(k, i) * MB(k, b) for k in range(NK())) if i < N1() else 0)
@table(Nb(), Nb())
def M0(b: Nat, c: Nat) -> Real:
    return ((1 - hT) * GG(NX() + b, NX() + c) + sum(-US(A, b, c) - (US(A, b, c) - bmu(A, b) * US(A, co(ow(b)), c) - bmu(A, c) * (US(A, b, co(ow(c))) - bmu(A, b) * US(A, co(ow(b)), co(ow(c))))) / dlt(ty(A)) for A in range(34))
      + (sum(GX(b, i) * NFG(c, i) for i in range(NX())) if lb(b) == 0 else sum(GX(b, i) * NG(c, i) for i in range(NX())) + sum(GD(b, i) * FG(c, i) for i in range(NX())))
      - (crB(ow(b)) * lb(b) * lb(c) if ow(b) == ow(c) else 0) + sum(MB(k, b) * MB(k, c) for k in range(NK())) + sum(BB(b, i) * BB(c, i) for i in range(NX()))) if c <= b else 0
def MS(b: Nat, c: Nat) -> Real:
    return M0(b, c) if c <= b else M0(c, b)
assert psd(NX() + Nb(), lambda i, j: (AM(i, j) if j < NX() else BB(j - NX(), i)) if i < NX() else (BB(i - NX(), j) if j < NX() else MS(i - NX(), j - NX())))
trM = sum(DM(k, i) * sum(DM(k, j) * HH(i, j) for j in range(N1())) for k in range(NK()) for i in range(N1()))

def nw(n: Nat) -> Nat: ...
def cs(n: Nat, a: Nat) -> Real: ...
def wd(n: Nat, a: Nat) -> Real: ...
def Bl(t: Nat) -> Real: ...
def NY() -> Nat: ...
def yh(j: Nat) -> Real: ...
def yl(j: Nat) -> Real: ...
def yb(j: Nat) -> Real: ...
def NYM() -> Nat: ...
def ym(i: Nat) -> Real: ...
@table(4, 7)
def wdt(n: Nat, a: Nat) -> Real:
    return exp(log(wd(n, a)))
@table(4, 7, 4, 7)
def kmu(n: Nat, a: Nat, m: Nat, b: Nat) -> Real:
    return 1 / sqrt(wdt(n, a) + wdt(m, b))
def Kn(n: Nat, m: Nat, s: Real) -> Real:
    return sum(cs(n, a) * cs(m, b) * (2 * kmu(n, a, m, b) / sqrt(pi) * boys(0, kmu(n, a, m, b) ** 2 * s)) for a in range(nw(n)) for b in range(nw(m)))
def Kmin(c: Real, m: Nat, d: Nat, r: Real, R: Real, k: Nat) -> Real:
    return sum(qm_below_soft(c * (cs(3, a) * cs(m, b)), kmu(3, a, m, b), d, r, R, k) for a in range(nw(3)) for b in range(nw(m)))
def Zt(t: Nat) -> Real:
    return real(6) if t == 0 else real(7) if t == 1 else real(1)
def Umin(t: Nat, r: Real, R: Real, k: Nat) -> Real:
    return qm_below_poles(eH(t), -Zt(t), 8, r, R, k) + Kmin(1, t, 8, r, R, k) + sum(bgau((1 - eta()) * Uc(t, j), be(t, j), 8, r, R, k) for j in range(NB()))
def Wmin(r: Real, R: Real, k: Nat) -> Real:
    return qm_below_poles(0, 1, 4, r, R, k) + Kmin(-1, 3, 4, r, R, k)
def Ymin(r: Real, R: Real, k: Nat) -> Real:
    return sum(bgau(yh(j) + yl(j), yb(j), 9, r, R, k) for j in range(NY()))
@table(NYM())
def Wlo(i: Nat) -> Real:
    return Wmin(ym(i), ym(i + 1), 0) + sum(min(0, Wmin(ym(i), ym(i + 1), k + 1)) for k in range(4))
@table(NYM())
def Ylo(i: Nat) -> Real:
    return Ymin(ym(i), ym(i + 1), 0) + sum(min(0, Ymin(ym(i), ym(i + 1), k + 1)) for k in range(9))
assert all(0 < eH(t) for t in range(3)) and all(nZ(A) == Zt(ty(A)) for A in range(34)) and all(0 <= yb(j) for j in range(NY())) and 0 < NYM() and ym(0) == 0 and ym(NYM()) == 0
assert all(Bl(t) <= Umin(t, pm(i), pm(i + 1), 0) + sum(min(0, Umin(t, pm(i), pm(i + 1), k + 1)) for k in range(8)) for t in range(3) for i in range(NP()))
assert all(0 <= ym(i) and 0 < Ylo(i) and 1 <= Ylo(i) * (Wlo(i) + 0.00001) for i in range(NYM()))

def NO() -> Nat: ...
def ol(p: Nat) -> Nat: ...
def om(p: Nat) -> Nat: ...
def oe(p: Nat) -> Nat: ...
def NPE() -> Nat: ...
def ea(p: Nat) -> Nat: ...
def eb(p: Nat) -> Nat: ...
def pe(p: Nat, q: Nat) -> Nat: ...
def gi(l: Nat, m: Nat, k: Nat) -> Nat: ...
def ZQ(t: Nat, a: Nat, b: Nat) -> Real: ...
def ZG(t: Nat, a: Nat, b: Nat) -> Real: ...
def ZT(t: Nat, a: Nat, b: Nat) -> Real: ...
def vv(t: Nat, p: Nat, q: Nat) -> Real: ...
def tn(a: Nat) -> Nat: ...
def ti(a: Nat, k: Nat) -> Nat: ...
def Td(t: Nat, a: Nat, b: Nat) -> Real: ...
@table(2, NO() * NO(), 400)
def tv(t: Nat, a: Nat, k: Nat) -> Real:
    return Td(t, max(a, ti(a, k)), min(a, ti(a, k))) if k < tn(a) else 0
def gmo(k: Nat, p: Real) -> Real:
    return 1 if k == 0 else 0 if k == 1 else real(k - 1) / (2 * p) * gmo(k - 2, p)
def J2(i: Nat, j: Nat, z: Real, q: Real, r: Real) -> Real:
    return sqrt(pi / q) * sqrt(pi / z) * sum(0 if k % 2 == 1 else choose(j, k) * r ** (j - k) * gmo(k, q) * gmo(i + (j - k), z) for k in range(j + 1))
def J1(i: Nat, j: Nat, p: Real, q: Real, c: Real) -> Real:
    return 0 if (i + j) % 2 == 1 else J2(i, j, p - c ** 2 / q, q, c / q)
@table(2, NPE(), NPE(), 7, 7, NY(), 12)
def JT(t: Nat, P: Nat, Q: Nat, i: Nat, j: Nat, y: Nat, n: Nat) -> Real:
    return J1(i, j, al(t, ea(P)) + al(t, eb(P)) + (yb(y) + n * cb() / 4), al(t, ea(Q)) + al(t, eb(Q)) + (yb(y) + n * cb() / 4), yb(y) - n * cb() / 4)
@table(12)
def xg(n: Nat) -> Real:
    return sum(xc(k) * ((-1) ** n * choose(k, n)) for k in range(12))
def J3(t: Nat, P: Nat, Q: Nat, a: Nat, b: Nat, c: Nat, d: Nat, e: Nat, f: Nat) -> Real:
    return 0 if (a + b) % 2 == 1 or (c + d) % 2 == 1 or (e + f) % 2 == 1 else sum((yh(y) + yl(y)) * sum(xg(n) * (JT(t, P, Q, a, b, y, n) * JT(t, P, Q, c, d, y, n) * JT(t, P, Q, e, f, y, n)) for n in range(12)) for y in range(NY()))
def opw(p: Nat, u: Nat, k: Nat) -> Nat:
    return pw(ol(p), om(p), u, k)
def occ(p: Nat, u: Nat) -> Real:
    return pc(ol(p), om(p), u)
def onm(p: Nat) -> Nat:
    return nmo(ol(p), om(p))
@table(2, NO(), NO(), NO(), NO())
def H4(t: Nat, p: Nat, r: Nat, q: Nat, s: Nat) -> Real:
    return sum(occ(p, a) * sum(occ(r, b) * sum(occ(q, c) * sum(occ(s, d) * J3(t, pe(p, r), pe(q, s), opw(p, a, 0) + opw(r, b, 0), opw(q, c, 0) + opw(s, d, 0), opw(p, a, 1) + opw(r, b, 1), opw(q, c, 1) + opw(s, d, 1), opw(p, a, 2) + opw(r, b, 2), opw(q, c, 2) + opw(s, d, 2)) for d in range(onm(s))) for c in range(onm(q))) for b in range(onm(r))) for a in range(onm(p))) if r <= p and s <= q else 0
def par(p: Nat, q: Nat, r: Nat, s: Nat) -> Nat:
    return sum((opw(p, 0, k) + opw(q, 0, k) + opw(r, 0, k) + opw(s, 0, k)) % 2 for k in range(3))
def H4s(t: Nat, p: Nat, r: Nat, q: Nat, s: Nat) -> Real:
    return H4(t, max(p, r), min(p, r), max(q, s), min(q, s))
@table(2, NO() * NO(), NO() * NO())
def Hz(t: Nat, c: Nat, a: Nat) -> Nat:
    return 0 if par(c // NO(), a // NO(), c % NO(), a % NO()) != 0 and H4s(t, c // NO(), a // NO(), c % NO(), a % NO()) == 0 else 1
@table(2, NO() * NO(), NO() * NO())
def TH(t: Nat, c: Nat, b: Nat) -> Real:
    return 0 if sum(Hz(t, c, ti(b, k)) for k in range(tn(b))) == 0 else sum(tv(t, b, k) * H4s(t, c // NO(), ti(b, k) // NO(), c % NO(), ti(b, k) % NO()) for k in range(tn(b)))
@table(2, NO() * NO(), NO() * NO())
def Tz(t: Nat, b: Nat, c: Nat) -> Nat:
    return 0 if Hz(t, c, b) == 0 and c != b and TH(t, c, b) == 0 else 1
@table(2, NO() * NO(), NO() * NO())
def MP(t: Nat, a: Nat, b: Nat) -> Real:
    return 0 if sum(Tz(t, b, ti(a, k)) for k in range(tn(a))) == 0 else sum(tv(t, a, k) * ((real(2) if ti(a, k) == b else real(0)) - TH(t, ti(a, k), b)) for k in range(tn(a)))
@table(2, NO(), NO())
def SO(t: Nat, p: Nat, q: Nat) -> Real:
    return sum(occ(p, a) * sum(occ(q, b) * prod(qm_overlap(al(t, oe(p)), 0, opw(p, a, k), al(t, oe(q)), 0, opw(q, b, k)) for k in range(3)) for b in range(onm(q))) for a in range(onm(p)))
def ix(p: Nat, q: Nat) -> Nat:
    return p * NO() + q
def PP4(t: Nat, p: Nat, q: Nat, r: Nat, s: Nat) -> Real:
    return MP(t, ix(p, q), ix(r, s)) / 2 - ZQ(t, ix(r, s), ix(p, q)) - (ZG(t, ix(p, r), ix(s, q)) - ZT(t, ix(p, r), ix(s, q))) + 2 * ZT(t, ix(p, s), ix(r, q))
@table(2, NO(), NO())
def UI(t: Nat, p: Nat, q: Nat) -> Real:
    return sum(SO(t, r, s) * (2 * ZQ(t, ix(r, q), ix(s, p)) + 2 * ZQ(t, ix(q, r), ix(p, s)) - ZQ(t, ix(r, q), ix(p, s)) - ZQ(t, ix(q, r), ix(s, p)) - ZG(t, ix(p, r), ix(q, s)) - 3 * ZT(t, ix(p, r), ix(q, s)))
       + vv(t, r, s) * (ZG(t, ix(r, s), ix(p, q)) + ZG(t, ix(p, q), ix(r, s))) for r in range(NO()) for s in range(NO()))
@table(2)
def EZ(t: Nat) -> Real:
    return -sum(ZQ(t, ix(p, q), ix(r, s)) * (4 * SO(t, p, r) * SO(t, q, s) - 2 * SO(t, p, s) * SO(t, q, r)) + ZG(t, ix(p, q), ix(r, s)) * (vv(t, p, q) * vv(t, r, s)) for p in range(NO()) for q in range(NO()) for r in range(NO()) for s in range(NO()))
def U1(t: Nat, p: Nat, q: Nat) -> Real:
    return sum(UM(t, l, a, b) * ((real(1) if p == gi(l, m, a) else real(0)) * (real(1) if q == gi(l, m, b) else real(0))) for l in range(6) for m in range(2 * l + 1) for a in range(ng(t, l)) for b in range(ng(t, l)))
assert 0 < NO() and all(ol(p) < 6 and om(p) < 2 * ol(p) + 1 for p in range(NO())) and all(ti(a, k) < NO() * NO() for a in range(NO() * NO()) for k in range(tn(a)))
assert all((ea(pe(p, q)) == oe(p) and eb(pe(p, q)) == oe(q)) or (ea(pe(p, q)) == oe(q) and eb(pe(p, q)) == oe(p)) for p in range(NO()) for q in range(NO()))
assert all(gi(l, m, k) < NO() and ol(gi(l, m, k)) == l and om(gi(l, m, k)) == m and oe(gi(l, m, k)) == gex(t, l, k) for t in range(2) for l in range(6) for m in range(2 * l + 1) for k in range(ng(t, l))) and all(ng(2, l) == 0 for l in range(6))
assert all(psd(NO(), lambda p, q: UI(t, p, q) - U1(t, p, q)) for t in range(2))
assert all(psd(NO() * NO(), lambda a, b: ZQ(t, a, b)) and psd(NO() * NO(), lambda a, b: ZG(t, a, b)) and psd(NO() * NO(), lambda a, b: ZT(t, a, b)) for t in range(2))
assert all(psd(NO() * NO(), lambda a, b: PP4(t, a // NO(), a % NO(), b // NO(), b % NO()) + PP4(t, a % NO(), a // NO(), b % NO(), b // NO())) for t in range(2))

@table(34)
def dn(A: Nat) -> Real:
    return sum(nZ(A) * nZ(B) / sqrt(sum((nX(A, k) - nX(B, k)) ** 2 for k in range(3))) for B in range(A))
cst = sum(dn(A) for A in range(34)) + 138 * (sum(Bl(ty(A)) for A in range(34)) - Kn(3, 3, 0) / 2) - sum(Kn(ty(A), ty(B), dd(A, B)) for A in range(34) for B in range(34)) / 2 - 0.09453
Elow = cst + sum(EZ(ty(A)) for A in range(20)) - 138 * kap() - 2 * trM
assert -900 <= show(Elow)

def un() -> Nat: ...
def uE() -> Nat: ...
def uex(e: Nat) -> Real: ...
def uce(p: Nat) -> Nat: ...
def uA(p: Nat, k: Nat) -> Real: ...
def unn(p: Nat) -> Real: ...
def uC(i: Nat, p: Nat) -> Real: ...
def bs(d: Nat, n: Nat, x: Real) -> Nat:
    return n if d == 0 else bs(d - 1, n + 2 ** (d - 1) if real(n + 2 ** (d - 1)) < x else n, x)
def rnd(x: Real) -> Nat:
    return bs(36, 0, x + 0.5000123456789)
@table(uE())
def uea(e: Nat) -> Real:
    return exp(log(uex(e)))
def ua(p: Nat) -> Real:
    return uea(uce(p))
def umu(p: Nat, q: Nat) -> Real:
    return ua(p) * ua(q) / (ua(p) + ua(q))
def ud(p: Nat, q: Nat) -> Real:
    return sum((uA(p, k) - uA(q, k)) ** 2 for k in range(3))
@table(un(), un())
def uS(p: Nat, q: Nat) -> Real:
    return abs(unn(p)) * abs(unn(q)) * (sqrt(pi / (ua(p) + ua(q))) ** 3 * exp(-umu(p, q) * ud(p, q)))
@table(un(), un(), 3)
def uP(p: Nat, q: Nat, k: Nat) -> Real:
    return (ua(p) * uA(p, k) + ua(q) * uA(q, k)) / (ua(p) + ua(q))
def sof(m: Real, s: Real) -> Real:
    return 2 * m / sqrt(pi) * boys(0, m ** 2 * s) if s < 0.00000123 else erf(m * sqrt(s)) / sqrt(s)
def uh(p: Nat, q: Nat) -> Real:
    return uS(p, q) * (umu(p, q) * (3 - 2 * umu(p, q) * ud(p, q)) - sum(nZ(A) * sof(sqrt(ua(p) + ua(q)), sum((uP(p, q, k) - nX(A, k)) ** 2 for k in range(3))) for A in range(34)))
@table(69, un())
def uSC(i: Nat, p: Nat) -> Real:
    return sum(uS(p, q) * uC(i, q) for q in range(un()))
@table(69, 69)
def uW(i: Nat, j: Nat) -> Real:
    return sum(uC(j, p) * uSC(i, p) for p in range(un())) - sum(uW(k, j) * uW(k, i) / uW(k, k) for k in range(i))
@table(69, un())
def uU(i: Nat, p: Nat) -> Real:
    return (uC(i, p) - sum(uW(k, i) / sqrt(uW(k, k)) * uU(k, p) for k in range(i))) / sqrt(uW(i, i))
@table(un(), un())
def uD(p: Nat, q: Nat) -> Real:
    return sum(uU(i, p) * uU(i, q) for i in range(69))
def hfa(p: Nat, q: Nat) -> Real:
    return 1 / 2 if p == q else 1
def cls(p: Nat, q: Nat) -> Nat:
    return max(uce(p), uce(q)) * uE() + min(uce(p), uce(q))
@table(uE() * uE())
def csw(c: Nat) -> Real:
    return 1 / (uea(c // uE()) + uea(c % uE()))
@table(un(), un(), 5)
def PI(p: Nat, q: Nat, k: Nat) -> Nat:
    return rnd(uS(p, q) * hfa(p, q) * 2147483648) if k == 3 else cls(p, q) if k == 4 else rnd((uP(p, q, k) + 32) * 134217728)
@table(un(), un())
def DI(p: Nat, q: Nat) -> Nat:
    return rnd((uD(p, q) + 8) * 33554432)
@table(uE() * uE(), uE() * uE())
def SI(c: Nat, d: Nat) -> Nat:
    return rnd((csw(c) + csw(d)) * 134217728)
def mI(c: Nat, d: Nat) -> Real:
    return sqrt(134217728 / real(SI(c, d)))
@table(uE() * uE(), uE() * uE())
def CI(c: Nat, d: Nat) -> Nat:
    return rnd(2 / sqrt(pi) * mI(c, d) * 134217728)
def stp(l: Nat) -> Real:
    return real(16) ** l / 4096
@table(7, 65536, 3)
def BT(l: Nat, i: Nat, n: Nat) -> Real:
    return boys(n, i * stp(l)) * stp(l) ** n if l == 0 or 4096 <= i else 0
@table(7, 65536, 2)
def TI(l: Nat, i: Nat, n: Nat) -> Nat:
    return rnd(BT(l, i, n) * 1073741824)
def bq(d: Nat, l: Nat, X: Nat) -> Nat:
    return TI(l, X // 32768, 0) - TI(l, X // 32768, 1) * (X % 32768) // 32768 if X < 2147483648 else 0 if d == 0 else bq(d - 1, l + 1, X // 16)
def sqd(a: Nat, b: Nat) -> Nat:
    return (max(a, b) - min(a, b)) * (max(a, b) - min(a, b))
def VI(x: Nat, y: Nat, z: Nat, c: Nat, r: Nat, s: Nat) -> Nat:
    return 0 if PI(r, s, 3) == 0 else bq(6, 0, (sqd(x, PI(r, s, 0)) + sqd(y, PI(r, s, 1)) + sqd(z, PI(r, s, 2))) // SI(c, PI(r, s, 4))) * CI(c, PI(r, s, 4)) // 2147483648 * PI(r, s, 3) // 536870912
def ver(c: Nat, d: Nat) -> Real:
    return 2 / sqrt(pi) * (abs(1 / sqrt(csw(c) + csw(d)) - mI(c, d)) + mI(c, d) ** 2 * 0.000000013 + mI(c, d) * 0.000000017) + 0.000000019
@table(uE() * uE())
def cW(c: Nat) -> Real:
    return sqrt(0.00000003 + 0.000000013 / sqrt(csw(c)) + 0.000000008 / csw(c) + 0.0000000008 / sqrt(csw(c)) ** 3)
@table(uE() * uE())
def cT(c: Nat) -> Real:
    return 0.000021 + 0.000001 / sqrt(sqrt(csw(c)))
def aab(p: Nat, q: Nat) -> Real:
    return uS(p, q) * cW(cls(p, q)) + cT(cls(p, q)) / hfa(p, q)
@table(un())
def aR(p: Nat) -> Real:
    return sum(aab(p, q) for q in range(un()))
def row(p: Nat, q: Nat, r: Nat) -> Real:
    x = PI(p, q, 0)
    y = PI(p, q, 1)
    z = PI(p, q, 2)
    c = PI(p, q, 4)
    @table(r + 1)
    def V(s: Nat) -> Nat:
        return VI(x, y, z, c, r, s)
    o = sum(V(s) for s in range(r + 1))
    return (4 * uD(p, q) * (real(sum(V(s) * DI(r, s) for s in range(r + 1))) - o * 268435456) - uD(p, r) * (real(sum(V(s) * DI(q, s) for s in range(r + 1))) - o * 268435456) - uD(q, r) * (real(sum(V(s) * DI(p, s) for s in range(r + 1))) - o * 268435456)
      + (4 * abs(uD(p, q)) + abs(uD(p, r)) + abs(uD(q, r))) * 0.501 * o)
assert all(0 < uW(i, i) for i in range(69)) and all(uce(p) < uE() for p in range(un()))
assert all(abs(uS(p, q) * hfa(p, q) * 2147483648 - PI(p, q, 3)) <= 0.501 and abs((uD(p, q) + 8) * 33554432 - DI(p, q)) <= 0.501 and all(abs((uP(p, q, k) + 32) * 134217728 - PI(p, q, k)) <= 0.501 and PI(p, q, k) <= 8589934592 for k in range(3)) for p in range(un()) for q in range(un()))
assert all(10000 <= SI(c, d) and abs(2 / sqrt(pi) * mI(c, d) * 134217728 - CI(c, d)) <= 0.501 and ver(c, d) <= cW(c) * cW(d) and (2 / sqrt(pi) * (1 / sqrt(csw(c) + csw(d))) + ver(c, d)) * 0.501 / 2147483648 + 1 / 268435456 <= min(cW(c) * cT(d), cT(c) * cW(d)) for c in range(uE() * uE()) for d in range(uE() * uE()))
assert all(not (l == 0 or 4096 <= i) or (TI(l, i, 1) <= TI(l, i, 0) and abs(BT(l, i, 0) * 1073741824 - TI(l, i, 0)) <= 0.501 and abs(BT(l, i, 1) * 1073741824 - TI(l, i, 1)) <= 0.501 and BT(l, i, 2) + BT(l, i, 1) / 32768 <= 0.000000015) for l in range(7) for i in range(65536))
@table(un(), un())
def uT(p: Nat, q: Nat) -> Real:
    return 0 if p < q or PI(p, q, 3) == 0 else uS(p, q) * hfa(p, q) / 18014398509481984 * sum(hfa(p, r) * row(p, q, r) for r in range(p + 1))
Eup = (sum(nZ(A) * nZ(B) / sqrt(sum((nX(A, k) - nX(B, k)) ** 2 for k in range(3))) for A in range(34) for B in range(A)) + 4 * sum(hfa(p, q) * (uD(p, q) * uh(p, q)) for p in range(un()) for q in range(p + 1))
   + 8 * sum(uT(p, q) for p in range(un()) for q in range(p + 1)) + show(2 * sum(abs(uD(p, q)) * aab(p, q) for p in range(un()) for q in range(un())) ** 2 + sum(uD(p, r) ** 2 * aR(p) * aR(r) for p in range(un()) for r in range(un()))))
assert show(Eup) < -800

assert -874.121861 <= Elow
assert Eup < -831.362892
```

The certificate's arrays, by value or by size: NA = 62; NB = 31; kap = 0.05; lex: 3 × 62; nx = [[13, 12, 9, 6, 3, 3], [14, 12, 9, 6, 4, 1], [8, 4, 2, 1, 0, 0]]; ng = [[6, 5, 3, 1, 0, 0], [6, 5, 3, 1, 0, 0], [0, 0, 0, 0, 0, 0]]; nq = [[7, 6, 5, 4, 3, 2, 0], [7, 6, 5, 4, 3, 1, 0], [4, 3, 2, 1, 0, 0, 0]]; NF = 36; gex: 3 × 6 × 36; rc: 3 × 6 × 36 × 62; uq: 3 × 6 × 36 × 62; bz: 3 × 6 × 36 × 62; TZ: 3 × 6 × 36 × 36; Pc: 3 × 31; Wc: 3 × 31; eps = [3e-05, 3e-05, 3e-05]; ep2 = [0.0008, 0.0008, 0.0008]; gam = [8.0, 8.0, 0.0]; dlt = [1.4543501022720788, 1.0424706043421623, 2.0987082946761926]; lam = 0.1; eta = 6e-05; FM: 3 × 6 × 36 × 36; NM: 3 × 6 × 36 × 36; UM: 3 × 6 × 36 × 36; NR = 22498; rm: 22499; rA: 3 × 7 × 22499; cB: 3 × 7 × 12; cut: 3 × 7 × 12; eH = [1.5e-07, 1.5e-07, 3e-08]; Bl = [2.09982e-05, 2.09982e-05, 2.09982e-05]; th = 0.75; NC = 1320; NC1 = 236; chn: 5612; rep: 1320; fe: 5612 × 16; fne: 5612; NST = 456; sti: 34 × 62; stA: 456; stE: 456; stL: 456; NS = 1604; NX = 4390; N1 = 2164; Nb = 1222; sa: 1604; sl: 1604; sk: 1604; fs: 5612; fm: 5612; idx: 34 × 6 × 11 × 36; co = [0, 56, 112, 169, 225, 281, 337, 393, 449, 505, 561, 617, 673, 729, 785, 841, 897, 954, 1011, 1068]; ow: 1222; lb: 1222; XC: 1222 × 1222; NK = 69; DM: 69 × 2164; cb = 0.12; xc = [1.0005691868548532, 0.0, 0.0, 10.679083335753342, 0.0, 175.9202135484306, 0.0, 0.0, 0.0, 0.0, 0.0, 150035641.86301112]; pm: 4178; NP = 4177; cs: 4 × 7; wd: 4 × 7; nw = [7, 7, 7, 4]; NO = 43; ol: 43; om: 43; oe: 43; NPE = 28; ea = [8, 8, 8, 8, 8, 8, 8, 9, 9, 9, 9, 9, 9, 10, 10, 10, 10, 10, 12, 12, 12, 12, 14, 14, 14, 16, 16, 18]; eb = [8, 9, 10, 12, 14, 16, 18, 9, 10, 12, 14, 16, 18, 10, 12, 14, 16, 18, 12, 14, 16, 18, 14, 16, 18, 16, 18, 18]; pe: 43 × 43; gi: 6 × 11 × 10; ZQ: 2 × 1849 × 1849; ZG: 2 × 1849 × 1849; ZT: 2 × 1849 × 1849; vv: 2 × 43 × 43; tn: 1849; ….

The calls to `show` printed:

```text
[-874.1218608379723134665553 +/- 2.30e-23]
[0.2219061613195799985653250 +/- 2.18e-26]
[-831.3628925650131396193492 +/- 2.81e-23]
```

## Proof

Comments that start with `-->` or `/->` are Lean's own output: what is new in the first goal and its hypotheses before the next tactic, apart from very long entries. In them, … is a subterm that hasn't changed since that goal or hypothesis was last shown.

```lean
-- Left out here: 1252 repetitive declarations (Config, unit, unitOf, …, tacticFp).
section
noncomputable section
open QM Finset Real Numerics
namespace PP
macro "sring" : tactic => `(tactic| ((repeat' (refine Finset.sum_congr rfl fun _ _ => ?_)) <;> ring1))
abbrev mr {n m : ℕ} (h : m ∈ range n) : m < n := mem_range.1 h
def ctr (a : ℕ) : Space := !₂[nX a 0, nX a 1, nX a 2]
@[simp] theorem ctr_apply (a : ℕ) (k : Fin 3) : ctr a k = nX a k := by fin_cases k <;> rfl
theorem nuclei_eq : nuclei = nucleiOf 34 nZ nX := rfl
theorem ty_lt (a) : ty a < 3 := by unfold ty; /-> ⊢ (if 20 ≤ a then 2 else if a = 2 ∨ a = 16 ∨ a = 17 ∨ a = 18 then 1 else 0) < 3 -/ split_ifs <;> omega
theorem al_pos (t e) : 0 < al t e := exp_pos _
theorem be_nn (t j) : 0 ≤ be t j := by unfold be; split_ifs; rfl; /-> h✝ : ¬j = 30  ⊢ 0 ≤ al t j -/ exact (al_pos _ _).le
theorem nsq (x : Space) : ‖x‖^2 = x 0^2 + x 1^2 + x 2^2 := by
  simp [EuclideanSpace.norm_sq_eq, Fin.sum_univ_three]
theorem s3 (f : ℕ → ℝ) : ∑ k ∈ range 3, f k = f 0 + f 1 + f 2 := by simp [sum_range_succ]
theorem dd_eq (a b) : dd a b = ‖ctr a - ctr b‖^2 := by simp [dd, nsq, s3]
theorem gz (a b : ℝ) : (if a = 0 then 0 else a * b) = a * b := by split_ifs with h <;> simp [h]
def YY (l m : ℕ) : Space → ℝ := solidHarmonic l ((m:ℤ) - l)
theorem mIcc {l m : ℕ} (h : m < 2*l+1) : (m:ℤ) - l ∈ Icc (-l:ℤ) l := by simp; omega
@[fun_prop] theorem YY_t (l m) : Tempered (YY l m) := tempered_solidHarmonic _ _
@[fun_prop] theorem YY_c (l m) : ContDiff ℝ (⊤:ℕ∞) (YY l m) := contDiff_solidHarmonic _ _
theorem YY_eq {l m} (hl : l < 6) (hm : m < 2*l+1) (x : Space) :
    YY l m x = ∑ u ∈ range (nmo l m), pc l m u * ∏ k : Fin 3, x k ^ pw l m u k := by
  have h : m - l + (l - m) = ((m:ℤ) - l).natAbs := by omega
  simp only [pc, mul_assoc, ← mul_sum, YY]
  --> ⊢ solidHarmonic l (↑m - ↑l) x = hnorm l (m - l + (l - m)) * ∑ i ∈ range (nmo l m), pc0 l m i * ∏ x_1, x.ofLp x_1 ^ pw l m i ↑x_1
  rw [solidHarmonic, h, hnorm]
  congr 1
  --> ⊢ √((2 * ↑l + 1) * ↑(l - (↑m - ↑l).natAbs).factorial / ((if ↑m - ↑l = 0 then 4 else 2) * π * ↑(l + (↑m - ↑l).natAbs).factorial)) = √((2 * ↑l + 1) * ↑(l - (↑m - ↑l).natAbs).factorial / ((if (↑m - ↑l).natAbs = 0 then 4 else 2) * π * ↑(l + (↑m - ↑l).natAbs).factorial))
  · simp only [Int.natAbs_eq_zero]
  --> ⊢ legendreFactor (↑m - ↑l).natAbs (x.ofLp 2) (‖x‖ ^ 2) (l - (↑m - ↑l).natAbs) * ((if 0 ≤ ↑m - ↑l then 1 else -Complex.I) * (↑(x.ofLp 0) + ↑(x.ofLp 1) * Complex.I) ^ (↑m - ↑l).natAbs).re = …
  rw [nsq]
  --> ⊢ legendreFactor (↑m - ↑l).natAbs (x.ofLp 2) (x.ofLp 0 ^ 2 + x.ofLp 1 ^ 2 + x.ofLp 2 ^ 2) (l - (↑m - ↑l).natAbs) * … = …
  interval_cases l <;> interval_cases m <;>
    simp [nmo, pc0, pw, sum_range_succ, prod_range_succ, Fin.prod_univ_three, legendreFactor, pow_succ] <;> ring
theorem gd0 (p x) : qm_gauss_derivative 0 p x = 1 := by rw [qm_gauss_derivative]; simp
theorem gd1 (p x) : qm_gauss_derivative 1 p x = -2*p*x := by rw [qm_gauss_derivative]; simp
theorem gd2 (p x) : qm_gauss_derivative 2 p x = 4*p^2*x^2-2*p := by rw [qm_gauss_derivative]; simp [gd0, gd1]; ring
theorem gd3 (p x) : qm_gauss_derivative 3 p x = -8*p^3*x^3+12*p^2*x := by rw [qm_gauss_derivative]; simp [gd2, gd1]; ring
theorem gd4 (p x) : qm_gauss_derivative 4 p x = 16*p^4*x^4-48*p^3*x^2+12*p^2 := by rw [qm_gauss_derivative]; simp [gd2, gd3]; ring
theorem gd5 (p x) : qm_gauss_derivative 5 p x = -32*p^5*x^5+160*p^4*x^3-120*p^3*x := by rw [qm_gauss_derivative]; simp [gd4, gd3]; /-> ⊢ -(2 * p * (x * (16 * p ^ 4 * x ^ 4 - 48 * p ^ 3 * x ^ 2 + 12 * p ^ 2) + 4 * (-(8 * p ^ 3 * x ^ 3) + 12 * p ^ 2 * x))) = -(32 * p ^ 5 * x ^ 5) + 160 * p ^ 4 * x ^ 3 - 120 * p ^ 3 * x -/ ring
theorem YY_herm {l m} (hl : l < 6) (hm : m < 2*l+1) (a : ℝ) (x : Space) :
    ∑ u ∈ range (nmo l m), pc l m u * ∏ k : Fin 3, qm_gauss_derivative (pw l m u k) a (x k) = (-2*a)^l * YY l m x := by
  rw [YY_eq hl hm]
  --> ⊢ … = (-2 * a) ^ l * ∑ u ∈ range (nmo l m), pc l m u * ∏ k, x.ofLp k ^ pw l m u ↑k
  simp only [pc]
  --> ⊢ ∑ u ∈ range (nmo l m), hnorm l (m - l + (l - m)) * pc0 l m u * ∏ x_1, qm_gauss_derivative (pw l m u ↑x_1) a (x.ofLp x_1) = (-2 * a) ^ l * ∑ u ∈ range (nmo l m), hnorm l (m - l + (l - m)) * pc0 l m u * ∏ x_1, x.ofLp x_1 ^ pw l m u ↑x_1
  generalize hnorm _ _ = c
  --> c : ℝ
  --> ⊢ ∑ u ∈ range (nmo l m), c * pc0 l m u * … = (-2 * a) ^ l * ∑ u ∈ range (nmo l m), c * pc0 l m u * ∏ x_1, x.ofLp x_1 ^ pw l m u ↑x_1
  interval_cases l <;> interval_cases m <;>
    simp [nmo, pc0, pw, sum_range_succ, Fin.prod_univ_three, gd0, gd1, gd2, gd3, gd4, gd5, -mul_eq_mul_left_iff] <;> ring
def GA (t e : ℕ) (r : ℝ) : ℝ := exp (-al t e * r^2)
def GB (t : ℕ) (c : ℕ → ℝ) (r : ℝ) : ℝ := ∑ j ∈ range NB, c j * exp (-be t j * r^2)
def pr (A l m e : ℕ) (x : Space) : ℝ := YY l m (x - ctr A) * exp (-al (ty A) e * ‖x - ctr A‖^2)
def fn (A l m : ℕ) (c : ℕ → ℝ) (x : Space) : ℝ := ∑ e ∈ range NA, c e * pr A l m e x
def pot (A : ℕ) (c : ℕ → ℝ) (x : Space) : ℝ := GB (ty A) c ‖x - ctr A‖
@[fun_prop] theorem pr_t (A l m e) : Trial (pr A l m e) := by
  have := al_pos (ty A) e; unfold pr; /-> this : 0 < al (ty A) e  ⊢ Trial fun x => YY l m (x - ctr A) * rexp (-al (ty A) e * ‖x - ctr A‖ ^ 2) -/ fp
@[fun_prop] theorem pr_c (A l m e) : ContDiff ℝ (⊤:ℕ∞) (pr A l m e) := by unfold pr; /-> ⊢ ContDiff ℝ ↑⊤ fun x => YY l m (x - ctr A) * rexp (-al (ty A) e * ‖x - ctr A‖ ^ 2) -/ fp
@[fun_prop] theorem fn_t (A l m c) : Trial (fn A l m c) := by unfold fn; /-> ⊢ Trial fun x => ∑ e ∈ range NA, c e * pr A l m e x -/ fp
@[fun_prop] theorem fn_c (A l m c) : ContDiff ℝ (⊤:ℕ∞) (fn A l m c) := by unfold fn; /-> ⊢ ContDiff ℝ ↑⊤ fun x => ∑ e ∈ range NA, c e * pr A l m e x -/ fp
@[fun_prop] theorem pot_t (A c) : Tempered (pot A c) := by
  unfold pot GB
  --> ⊢ Tempered fun x => ∑ j ∈ range NB, c j * rexp (-be (ty A) j * ‖x - ctr A‖ ^ 2)
  exact Tempered.sum _ fun j _ => by have := be_nn (ty A) j; /-> j : ℕ;  x✝ : j ∈ range NB;  this : 0 ≤ be (ty A) j  ⊢ Tempered fun x => c j * rexp (-be (ty A) j * ‖x - ctr A‖ ^ 2) -/ fp
theorem pr_gto {l m} (hl : l < 6) (hm : m < 2*l+1) (A e x) :
    pr A l m e x = ∑ u ∈ range (nmo l m), pc l m u * gto (al (ty A) e) (ctr A) (fun k => pw l m u k) x := by
  simp only [pr, YY_eq hl hm, gto, sum_mul, mul_assoc, PiLp.sub_apply]
theorem pr_herm {l m} (hl : l < 6) (hm : m < 2*l+1) (A e x) :
    pr A l m e x = ∑ u ∈ range (nmo l m), pc l m u * (hermiteGauss (al (ty A) e) (fun k => pw l m u k) (x - ctr A) / (-2*al (ty A) e)^l) := by
  have := al_pos (ty A) e
  --> this : 0 < al (ty A) e
  simp only [hermiteGauss, ← mul_div_assoc, ← mul_assoc, ← sum_div, ← sum_mul, YY_herm hl hm, pr]
  --> ⊢ YY l m (x - ctr A) * rexp (-al (ty A) e * ‖x - ctr A‖ ^ 2) = (-2 * al (ty A) e) ^ l * YY l m (x - ctr A) * rexp (-al (ty A) e * ‖x - ctr A‖ ^ 2) / (-2 * al (ty A) e) ^ l
  rw [eq_div_iff (pow_ne_zero _ (by linarith))]; /-> ⊢ … * (-2 * al (ty A) e) ^ l = … -/ ring
theorem cpd {f : Space → ℝ} (h : ContDiff ℝ (⊤:ℕ∞) f) (v) : ContDiff ℝ (⊤:ℕ∞) (pd v f) :=
  (h.fderiv_right (by simp)).clm_apply contDiff_const
theorem cda {E} [NormedAddCommGroup E] [NormedSpace ℝ E] {f : E → ℝ} (h : ContDiff ℝ (⊤:ℕ∞) f) {x} : DifferentiableAt ℝ f x := h.differentiable (by simp) x
def Sop (f : Space → ℝ) (x : Space) : ℝ := -lap f x / 2 + kap * f x
theorem pd_sum' {ι} (s : Finset ι) (c : ι → ℝ) {f : ι → Space → ℝ} (h : ∀ i, ContDiff ℝ (⊤:ℕ∞) (f i)) (v) :
    pd v (fun x => ∑ i ∈ s, c i * f i x) = fun x => ∑ i ∈ s, c i * pd v (f i) x := by
  ext x; rw [pd_sum _ fun i _ => (cda (h i)).const_mul _]; /-> x : Space  ⊢ ∑ i ∈ s, pd v (fun y => c i * f i y) x = ∑ i ∈ s, c i * pd v (f i) x -/ simp only [pd_const_mul]
theorem Sop_sum {ι} (s : Finset ι) (c : ι → ℝ) {f : ι → Space → ℝ} (h : ∀ i, ContDiff ℝ (⊤:ℕ∞) (f i)) (x) :
    Sop (fun x => ∑ i ∈ s, c i * f i x) x = ∑ i ∈ s, c i * Sop (f i) x := by
  simp only [Sop, lap, pd_sum' s c h, pd_sum' s c fun i => cpd (h i) _, Fin.sum_univ_three]
  --> ⊢ -(∑ i ∈ s, c i * pd (unit 0) (pd (unit 0) (f i)) x + ∑ i ∈ s, c i * pd (unit 1) (pd (unit 1) (f i)) x + ∑ i ∈ s, c i * pd (unit 2) (pd (unit 2) (f i)) x) / 2 + kap * ∑ i ∈ s, c i * f i x = ∑ x_1 ∈ s, c x_1 * (-(pd (unit 0) (pd (unit 0) (f x_1)) x + pd (unit 1) (pd (unit 1) (f x_1)) x + pd (unit 2) (pd (unit 2) (f x_1)) x) / 2 + kap * f x_1 x)
  simp only [mul_sum, ← sum_add_distrib, ← sum_neg_distrib, sum_div]; /-> ⊢ ∑ x_1 ∈ s, (-(c x_1 * pd (unit 0) (pd (unit 0) (f x_1)) x + c x_1 * pd (unit 1) (pd (unit 1) (f x_1)) x + c x_1 * pd (unit 2) (pd (unit 2) (f x_1)) x) / 2 + kap * (c x_1 * f x_1 x)) = … -/ sring
theorem lap_tr (f : Space → ℝ) (c x) : lap (fun y => f (y - c)) x = lap f (x - c) := by
  have this (v) : pd v (fun y => f (y - c)) = fun y => pd v f (y - c) := funext fun _ => pd_translate c
  simp only [lap, this, pd_translate]
theorem pd_mg {f : Space → ℝ} (h : ContDiff ℝ (⊤:ℕ∞) f) (a : ℝ) (k) :
    pd (unit k) (fun x => f x * exp (-a*‖x‖^2)) = fun x => (pd (unit k) f x - 2*a*(x k * f x)) * exp (-a*‖x‖^2) := by
  ext x
  --> x : Space  ⊢ pd (unit k) (fun x => f x * rexp (-a * ‖x‖ ^ 2)) x = …
  have := congrFun (pd_gto (a := a) (A := 0) (l := 0) k) x
  --> this : pd (unit k) (gto a 0 0) x = ↑(0 k) * gto a 0 (Function.update 0 k (0 k - 1)) x - 2 * a * gto a 0 (Function.update 0 k (0 k + 1)) x
  have e : gto a 0 0 = fun x => exp (-a*‖x‖^2) := by ext; /-> ⊢ gto a 0 0 x✝ = rexp (-a * ‖x✝‖ ^ 2) -/ simp [gto]
  rw [pd_mul (cda h) (e ▸ differentiable_gto x), ← e, this]
  --> ⊢ pd (unit k) f x * rexp (-a * ‖x‖ ^ 2) + f x * (↑(0 k) * gto a 0 (Function.update 0 k (0 k - 1)) x - 2 * a * gto a 0 (Function.update 0 k (0 k + 1)) x) = …
  fin_cases k <;> simp [gto, Fin.prod_univ_three] <;> ring
theorem Sop_pr {l m} (hm : m < 2*l+1) (A e x) : Sop (pr A l m e) x =
    (al (ty A) e * (2*l+3) + kap - 2 * al (ty A) e^2 * ‖x - ctr A‖^2) * pr A l m e x := by
  unfold Sop pr
  --> ⊢ -lap (fun x => YY l m (x - ctr A) * rexp (-al (ty A) e * ‖x - ctr A‖ ^ 2)) x / 2 + kap * (YY l m (x - ctr A) * rexp (-al (ty A) e * ‖x - ctr A‖ ^ 2)) = … * (YY l m (x - ctr A) * rexp (-al (ty A) e * ‖x - ctr A‖ ^ 2))
  rw [lap_tr (fun y => YY l m y * exp (-al (ty A) e * ‖y‖^2))]
  --> ⊢ -lap (fun y => YY l m y * rexp (-al (ty A) e * ‖y‖ ^ 2)) (x - ctr A) / 2 + … = …
  generalize x - ctr A = y; generalize al _ _ = a
  --> y : Space;  a : ℝ
  --> ⊢ -lap (fun y => YY l m y * rexp (-a * ‖y‖ ^ 2)) y / 2 + kap * (YY l m y * rexp (-a * ‖y‖ ^ 2)) = (a * (2 * ↑l + 3) + kap - 2 * a ^ 2 * ‖y‖ ^ 2) * (YY l m y * rexp (-a * ‖y‖ ^ 2))
  have h1 : lap (YY l m) y = 0 := lap_solidHarmonic _ _ y
  have h2 : ∑ k, y k * pd (unit k) (YY l m) y = l * YY l m y := pd_solidHarmonic (mIcc hm) y
  have c := YY_c l m
  --> c : ContDiff ℝ (↑⊤) (YY l m)
  generalize YY l m = f at *
  --> f : Space → ℝ;  h1 : lap f y = 0;  h2 : ∑ k, y.ofLp k * pd (unit k) f y = ↑l * f y
  --> c : ContDiff ℝ (↑⊤) f
  --> ⊢ -lap (fun y => f y * rexp (-a * ‖y‖ ^ 2)) y / 2 + kap * (f y * rexp (-a * ‖y‖ ^ 2)) = … * (f y * rexp (-a * ‖y‖ ^ 2))
  have this (k) : pd (unit k) (pd (unit k) fun x => f x * exp (-a*‖x‖^2)) y =
      (pd (unit k) (pd (unit k) f) y - 2*a*f y - 4*a*y k*pd (unit k) f y + 4*a^2*y k^2*f y) * exp (-a*‖y‖^2) := by
    have c' := cpd c (unit k)
    --> c' : ContDiff ℝ (↑⊤) (pd (unit k) f)
    have c2 : ContDiff ℝ (⊤:ℕ∞) fun x : Space => x k := by fun_prop
    rw [pd_mg c, pd_mg (c'.sub (contDiff_const.mul (c2.mul c)))]
    --> ⊢ (fun x => (pd (unit k) (fun x => pd (unit k) f x - 2 * a * (x.ofLp k * f x)) x - 2 * a * (x.ofLp k * (pd (unit k) f x - 2 * a * (x.ofLp k * f x)))) * rexp (-a * ‖x‖ ^ 2)) y = …
    simp only
    --> ⊢ (pd (unit k) … y - 2 * a * (y.ofLp k * (pd (unit k) f y - 2 * a * (y.ofLp k * f y)))) * rexp (-a * ‖y‖ ^ 2) = …
    rw [pd_sub (cda c') (cda (contDiff_const.mul (c2.mul c))), pd_const_mul, pd_mul (cda c2) (cda c), pd_coord]
    --> ⊢ (pd (unit k) (pd (unit k) f) y - 2 * a * ((if k = k then 1 else 0) * f y + y.ofLp k * pd (unit k) f y) - …) * rexp (-a * ‖y‖ ^ 2) = …
    simp only [if_true]; /-> ⊢ (pd (unit k) (pd (unit k) f) y - 2 * a * (1 * f y + y.ofLp k * pd (unit k) f y) - …) * rexp (-a * ‖y‖ ^ 2) = … -/ ring
  simp only [lap, this, Fin.sum_univ_three] at h1 h2 ⊢
  --> h1 : pd (unit 0) (pd (unit 0) f) y + pd (unit 1) (pd (unit 1) f) y + pd (unit 2) (pd (unit 2) f) y = 0
  --> h2 : y.ofLp 0 * pd (unit 0) f y + y.ofLp 1 * pd (unit 1) f y + y.ofLp 2 * pd (unit 2) f y = ↑l * f y
  --> ⊢ (long)
  generalize rexp _ = g
  --> g : ℝ
  --> ⊢ -((pd (unit 0) (pd (unit 0) f) y - 2 * a * f y - 4 * a * y.ofLp 0 * pd (unit 0) f y + 4 * a ^ 2 * y.ofLp 0 ^ 2 * f y) * g + (pd (unit 1) (pd (unit 1) f) y - 2 * a * f y - 4 * a * y.ofLp 1 * pd (unit 1) f y + 4 * a ^ 2 * y.ofLp 1 ^ 2 * f y) * g + (pd (unit 2) (pd (unit 2) f) y - 2 * a * f y - 4 * a * y.ofLp 2 * pd (unit 2) f y + 4 * a ^ 2 * y.ofLp 2 ^ 2 * f y) * g) / 2 + kap * (f y * g) = … * (f y * g)
  rw [nsq]; /-> ⊢ … = (a * (2 * ↑l + 3) + kap - 2 * a ^ 2 * (y.ofLp 0 ^ 2 + y.ofLp 1 ^ 2 + y.ofLp 2 ^ 2)) * (f y * g) -/ linear_combination (-g/2) * h1 + 2*a*g*h2
theorem Sop_fn {l m} (hm : m < 2*l+1) (A c) : Sop (fn A l m c) = fun x => ∑ e ∈ range NA, c e *
    ((al (ty A) e * (2*l+3) + kap - 2 * al (ty A) e^2 * ‖x - ctr A‖^2) * pr A l m e x) := by
  ext x; unfold fn; /-> x : Space  ⊢ Sop (fun x => ∑ e ∈ range NA, c e * pr A l m e x) x = … -/ simp only [Sop_sum _ _ (pr_c A l m), Sop_pr hm]
theorem Sop_t {l m} (hm : m < 2*l+1) (A c) : Trial (Sop (fn A l m c)) := by rw [Sop_fn hm]; /-> ⊢ Trial fun x => ∑ e ∈ range NA, c e * ((al (ty A) e * (2 * ↑l + 3) + kap - 2 * al (ty A) e ^ 2 * ‖x - ctr A‖ ^ 2) * pr A l m e x) -/ fp
def SF (f g : Space → ℝ) := form₁ (fun _ => kap) f g
theorem SF_eq {l m} (hm : m < 2*l+1) (A c) {f} (hf : Trial f) : SF (fn A l m c) f = ∫ x, Sop (fn A l m c) x * f x :=
  green₁ [] (by fp) (by fp) hf (Sop_t hm A c).weight (fun _ _ => ((fn_c _ _ _ _).of_le (by norm_cast)).contDiffAt) fun _ _ => rfl
theorem isum {X ι} [MeasurableSpace X] {μ : Measure X} (s : Finset ι) (c : ι → ℝ) {f : ι → X → ℝ} (h : ∀ i ∈ s, Integrable (f i) μ) :
    ∫ x, ∑ i ∈ s, c i * f i x ∂μ = ∑ i ∈ s, c i * ∫ x, f i x ∂μ := by
  rw [integral_finsetSum _ fun i hi => (h i hi).const_mul _]; simp only [integral_const_mul]
end PP
end
end

-- Module Rad
section
noncomputable section
open QM Finset Real Numerics
namespace PP
/-! Radial forms -/
def RD (f : ℝ → ℝ) : Prop := ContDiff ℝ (⊤:ℕ∞) f ∧ Trial f
theorem RD.sub : IsSubspace RD := ⟨⟨contDiff_const, by show Trial fun _ => 0; fp⟩, fun t f g ⟨a, b⟩ ⟨c, d⟩ =>
  ⟨by show ContDiff ℝ _ fun x => t * f x + g x; fp, by show Trial fun x => t * f x + g x; fp⟩⟩
theorem pd1 (f : ℝ → ℝ) : pd 1 f = deriv f := rfl
theorem RD.d {f} (h : RD f) (x) : HasDerivAt f (pd 1 f x) x := (cda h.1).hasDerivAt
def rI (w v : ℝ → ℝ) (l : ℕ) (u f : ℝ → ℝ) (r : ℝ) : ℝ :=
  w r * ((r^2 * (pd 1 u r * pd 1 f r) + l*(l+1) * (u r * f r))/2) + r^2 * v r * (u r * f r)
def RB (w v : ℝ → ℝ) (l : ℕ) (u f : ℝ → ℝ) : ℝ := ∫ r in Set.Ioi 0, rI w v l u f r
def ip (u f : ℝ → ℝ) : ℝ := ∫ r in Set.Ioi 0, r^2 * (u r * f r)
variable {w v u f : ℝ → ℝ} {l : ℕ}
theorem rI_int (hw : Tempered w) (hv : Tempered v) (hu : Trial u) (hf : Trial f) : Integrable (rI w v l u f) := by unfold rI; /-> ⊢ Integrable (fun r => w r * ((r ^ 2 * (pd 1 u r * pd 1 f r) + ↑l * (↑l + 1) * (u r * f r)) / 2) + r ^ 2 * v r * (u r * f r)) volume -/ fp
theorem RB_self : RB w v l f f = radialEnergy w v l f := by simp only [RB, rI, radialEnergy, pd1, sq]
theorem RB_form (hw : Tempered w) (hv : Tempered v) : IsForm RD (RB w v l) where
  toIsSubspace := RD.sub
  symm f g _ _ := by unfold RB rI; congr 1; ext; /-> x✝ : ℝ  ⊢ w x✝ * ((x✝ ^ 2 * (pd 1 f x✝ * pd 1 g x✝) + ↑l * (↑l + 1) * (f x✝ * g x✝)) / 2) + x✝ ^ 2 * v x✝ * (f x✝ * g x✝) = w x✝ * ((x✝ ^ 2 * (pd 1 g x✝ * pd 1 f x✝) + ↑l * (↑l + 1) * (g x✝ * f x✝)) / 2) + x✝ ^ 2 * v x✝ * (g x✝ * f x✝) -/ ring
  linear u hu t f g hf hg := by
    --> ⊢ RB w v l u (t • f + g) = t * RB w v l u f + RB w v l u g
    unfold RB
    --> ⊢ ∫ (r : ℝ) in Set.Ioi 0, rI w v l u (t • f + g) r = (t * ∫ (r : ℝ) in Set.Ioi 0, rI w v l u f r) + ∫ (r : ℝ) in Set.Ioi 0, rI w v l u g r
    rw [← integral_const_mul, ← integral_add ((rI_int hw hv hu.2 hf.2).const_mul _).restrict (rI_int hw hv hu.2 hg.2).restrict]
    --> ⊢ ∫ (r : ℝ) in Set.Ioi 0, rI w v l u (t • f + g) r = ∫ (a : ℝ) in Set.Ioi 0, t * rI w v l u f a + rI w v l u g a
    congr 1; ext r
    --> r : ℝ  ⊢ rI w v l u (t • f + g) r = t * rI w v l u f r + rI w v l u g r
    have : pd 1 (t • f + g) r = t * pd 1 f r + pd 1 g r := (((hf.d r).const_mul t).add (hg.d r)).deriv
    simp only [rI, this, Pi.add_apply, Pi.smul_apply, smul_eq_mul]; /-> ⊢ w r * ((r ^ 2 * (pd 1 u r * (t * pd 1 f r + pd 1 g r)) + ↑l * (↑l + 1) * (u r * (t * f r + g r))) / 2) + r ^ 2 * v r * (u r * (t * f r + g r)) = t * (w r * ((r ^ 2 * (pd 1 u r * pd 1 f r) + ↑l * (↑l + 1) * (u r * f r)) / 2) + r ^ 2 * v r * (u r * f r)) + (w r * ((r ^ 2 * (pd 1 u r * pd 1 g r) + ↑l * (↑l + 1) * (u r * g r)) / 2) + r ^ 2 * v r * (u r * g r)) -/ ring
theorem ip_eq : ip = RB (fun _ => 0) (fun _ => 1) 0 := by ext; /-> x✝¹ x✝ : ℝ → ℝ  ⊢ ip x✝¹ x✝ = RB (fun x => 0) (fun x => 1) 0 x✝¹ x✝ -/ simp [ip, RB, rI]
theorem ip_form : IsForm RD ip := ip_eq ▸ RB_form (by fp) (by fp)
theorem ip_nn (f) : 0 ≤ ip f f := integral_nonneg fun _ => mul_nonneg (sq_nonneg _) (mul_self_nonneg _)
theorem ip_comm (u f) : ip u f = ip f u := by simp only [ip, mul_comm]
theorem ip_sum {ι} (s : Finset ι) (c : ι → ℝ) {u : ι → ℝ → ℝ} (hu : ∀ i, Trial (u i)) (hf : Trial f) :
    ip (fun r => ∑ i ∈ s, c i * u i r) f = ∑ i ∈ s, c i * ip (u i) f := by
  unfold ip
  --> ⊢ ∫ (r : ℝ) in Set.Ioi 0, r ^ 2 * ((fun r => ∑ i ∈ s, c i * u i r) r * f r) = ∑ i ∈ s, c i * ∫ (r : ℝ) in Set.Ioi 0, r ^ 2 * (u i r * f r)
  rw [← isum _ _ fun i _ => Integrable.restrict (by have := hu i; /-> i : ι;  x✝ : i ∈ s;  this : Trial (u i)  ⊢ Integrable (fun r => r ^ 2 * (u i r * f r)) volume -/ fp)]
  --> ⊢ … = ∫ (x : ℝ) in Set.Ioi 0, ∑ i ∈ s, c i * (x ^ 2 * (u i x * f x))
  simp only [sum_mul, mul_sum]; congr 1; ext; /-> x✝ : ℝ  ⊢ ∑ i ∈ s, x✝ ^ 2 * (c i * u i x✝ * f x✝) = ∑ i ∈ s, c i * (x✝ ^ 2 * (u i x✝ * f x✝)) -/ sring
theorem cell (hw : Tempered w) (hv : Tempered v) (hf : RD f) {a b A B m w0 V0 : ℝ} (ha : 0 ≤ a) (hab : a < b)
    (w0p : 0 < w0) (hA : |A| ≤ m*a) (hB : |B| ≤ m*b) (hx : ∀ x ∈ Set.Icc a b, w0 ≤ w x ∧ V0 ≤ v x)
    (h : (B-A)/(b-a) + 2*m^2/w0 ≤ w0 * (l*(l+1))/2 + min (V0*a^2) (V0*b^2)) :
    B * f b^2 - A * f a^2 ≤ ∫ r in a..b, rI w v l f f r := by
  have ba : 0 < b - a := by linarith
  obtain ⟨s, rfl⟩ : ∃ s, B = A + s*(b-a) := ⟨(B-A)/(b-a), by field_simp; /-> ⊢ B = A + (B - A) -/ ring⟩
  --> ⊢ (A + s * (b - a)) * f b ^ 2 - A * f a ^ 2 ≤ ∫ (r : ℝ) in a..b, rI w v l f f r
  rw [show (A + s*(b-a)-A)/(b-a) = s by field_simp; ring] at h
  --> h : s + 2 * m ^ 2 / w0 ≤ w0 * (↑l * (↑l + 1)) / 2 + min (V0 * a ^ 2) (V0 * b ^ 2)
  have d (x) : HasDerivAt (fun x => (A + s*(x-a)) * f x^2) (s * f x^2 + 2*(A + s*(x-a)) * f x * pd 1 f x) x :=
    (((((hasDerivAt_id' x).sub_const a).const_mul s).const_add A).mul ((hf.d x).fun_pow 2)).congr_deriv (by simp; /-> x : ℝ  ⊢ (A + s * (x - a)) * (2 * f x * pd 1 f x) = 2 * (A + s * (x - a)) * f x * pd 1 f x -/ ring)
  refine le_trans (by simp) (intervalIntegral.sub_le_integral_of_hasDeriv_right_of_le hab.le
    (fun x _ => (d x).continuousAt.continuousWithinAt) (fun x _ => (d x).hasDerivWithinAt) (rI_int hw hv hf.2 hf.2).integrableOn ?_)
  --> ⊢ ∀ x ∈ Set.Ioo a b, s * f x ^ 2 + 2 * (A + s * (x - a)) * f x * pd 1 f x ≤ rI w v l f f x
  rintro x ⟨x1, x2⟩
  --> x : ℝ;  x1 : a < x;  x2 : x < b
  obtain ⟨h1, h2⟩ := hx x ⟨x1.le, x2.le⟩
  --> h1 : w0 ≤ w x;  h2 : V0 ≤ v x
  have xp : 0 < x := by linarith
  rw [abs_le] at hA hB
  --> hA : -(m * a) ≤ A ∧ A ≤ m * a;  hB : -(m * b) ≤ A + s * (b - a) ∧ A + s * (b - a) ≤ m * b
  have k : (A + s*(x-a))^2 ≤ (m*x)^2 := by
    apply sq_le_sq' <;> apply le_of_mul_le_mul_left _ ba
    --> ⊢ (b - a) * -(m * x) ≤ (b - a) * (A + s * (x - a))
    · nlinarith [mul_nonneg (sub_nonneg.2 hA.1) (sub_nonneg.2 x2.le), mul_nonneg (sub_nonneg.2 hB.1) (sub_nonneg.2 x1.le)]
    --> ⊢ (b - a) * (A + s * (x - a)) ≤ (b - a) * (m * x)
    · nlinarith [mul_nonneg (sub_nonneg.2 hA.2) (sub_nonneg.2 x2.le), mul_nonneg (sub_nonneg.2 hB.2) (sub_nonneg.2 x1.le)]
  have k2 : min (V0*a^2) (V0*b^2) ≤ v x*x^2 := by
    refine le_trans ?_ (mul_le_mul_of_nonneg_right h2 (sq_nonneg x))
    --> ⊢ min (V0 * a ^ 2) (V0 * b ^ 2) ≤ V0 * x ^ 2
    rcases le_total 0 V0 with h | h
    --> h : 0 ≤ V0
    · exact min_le_of_left_le (by gcongr)
    --> h : V0 ≤ 0
    · exact min_le_of_right_le (mul_le_mul_of_nonpos_left (by gcongr) h)
  generalize A + s*(x-a) = C at k ⊢
  --> C : ℝ;  k : C ^ 2 ≤ (m * x) ^ 2  ⊢ s * f x ^ 2 + 2 * C * f x * pd 1 f x ≤ rI w v l f f x
  unfold rI
  --> ⊢ … ≤ w x * ((x ^ 2 * (pd 1 f x * pd 1 f x) + ↑l * (↑l + 1) * (f x * f x)) / 2) + x ^ 2 * v x * (f x * f x)
  generalize f x = y; generalize pd 1 f x = z
  --> y z : ℝ
  --> ⊢ s * y ^ 2 + 2 * C * y * z ≤ w x * ((x ^ 2 * (z * z) + ↑l * (↑l + 1) * (y * y)) / 2) + x ^ 2 * v x * (y * y)
  have k3 : 0 ≤ ((w0*x^2*z - 2*C*y)^2 + 4*((m*x)^2 - C^2)*y^2) / (2*w0*x^2) := by have := sub_nonneg.2 k; /-> this : 0 ≤ (m * x) ^ 2 - C ^ 2 -/ positivity
  rw [show ((w0*x^2*z - 2*C*y)^2 + 4*((m*x)^2 - C^2)*y^2) / (2*w0*x^2) = w0*x^2*z^2/2 - 2*C*y*z + 2*m^2/w0*y^2 by field_simp; ring] at k3
  --> k3 : 0 ≤ w0 * x ^ 2 * z ^ 2 / 2 - 2 * C * y * z + 2 * m ^ 2 / w0 * y ^ 2
  have k4 := mul_le_mul_of_nonneg_right h1 (by positivity : 0 ≤ x^2*z^2 + l*(l+1)*y^2)
  --> k4 : w0 * (x ^ 2 * z ^ 2 + ↑l * (↑l + 1) * y ^ 2) ≤ w x * (x ^ 2 * z ^ 2 + ↑l * (↑l + 1) * y ^ 2)
  linarith [mul_le_mul_of_nonneg_right h (sq_nonneg y), mul_le_mul_of_nonneg_right k2 (sq_nonneg y)]
theorem cells {F : ℝ → ℝ} {g A B : ℕ → ℝ} (hF : Integrable (F : ℝ → ℝ)) (n : ℕ) (g0 : g 0 = 0) (A0 : A 0 = 0)
    (h : ∀ i < n, B i * f (g (i+1))^2 - A i * f (g i)^2 ≤ (∫ r in g i..g (i+1), F r) ∧ (A (i+1) ≤ (B i : ℝ) ∨ f (g (i+1)) = 0))
    (An : 0 ≤ A n) (t : ∀ r > g n, 0 ≤ F r) : 0 ≤ ∫ r in Set.Ioi 0, F r := by
  have : ∀ i ≤ n, A i * f (g i)^2 ≤ ∫ r in 0..g i, F r := by
    intro i; induction i with
    --> ⊢ 0 ≤ n → A 0 * f (g 0) ^ 2 ≤ ∫ (r : ℝ) in 0..g 0, F r
    | zero => simp [g0, A0]
    | succ i ih =>
      --> i : ℕ;  ih : i ≤ n → A i * f (g i) ^ 2 ≤ ∫ (r : ℝ) in 0..g i, F r
      --> ⊢ i + 1 ≤ n → A (i + 1) * f (g (i + 1)) ^ 2 ≤ ∫ (r : ℝ) in 0..g (i + 1), F r
      intro hi
      --> hi : i + 1 ≤ n
      rw [← intervalIntegral.integral_add_adjacent_intervals (b := g i) hF.intervalIntegrable hF.intervalIntegrable]
      --> ⊢ A (i + 1) * f (g (i + 1)) ^ 2 ≤ (∫ (x : ℝ) in 0..g i, F x) + ∫ (x : ℝ) in g i..g (i + 1), F x
      obtain ⟨a, b | b⟩ := h i hi
      --> a : B i * f (g (i + 1)) ^ 2 - A i * f (g i) ^ 2 ≤ ∫ (r : ℝ) in g i..g (i + 1), F r
      --> b : A (i + 1) ≤ B i
      · linarith [ih (by omega), mul_le_mul_of_nonneg_right b (sq_nonneg (f (g (i+1))))]
      --> a : B i * f (g (i + 1)) ^ 2 - A i * f (g i) ^ 2 ≤ ∫ (r : ℝ) in g i..g (i + 1), F r
      --> b : f (g (i + 1)) = 0
      · rw [b] at a ⊢; /-> a : B i * 0 ^ 2 - A i * f (g i) ^ 2 ≤ ∫ (r : ℝ) in g i..g (i + 1), F r  ⊢ A (i + 1) * 0 ^ 2 ≤ (∫ (x : ℝ) in 0..g i, F x) + ∫ (x : ℝ) in g i..g (i + 1), F x -/ linarith [ih (by omega)]
  rw [← intervalIntegral.integral_interval_add_Ioi (b := g n) hF.integrableOn hF.integrableOn]
  --> ⊢ 0 ≤ (∫ (x : ℝ) in 0..g n, F x) + ∫ (x : ℝ) in Set.Ioi (g n), F x ∂volume
  exact add_nonneg (le_trans (by positivity) (this n le_rfl)) (setIntegral_nonneg measurableSet_Ioi t)
def rg (n : ℕ) (a r : ℝ) : ℝ := r^n * exp (-a*r^2)
theorem rg_t {a} (n) (h : 0 < a) : Trial (rg n a) := by
  have := Trial.gaussian (Proper.id (E := ℝ)) h
  --> this : Trial fun x => rexp (-a * ‖x‖ ^ 2)
  simp only [Real.norm_eq_abs, sq_abs, id] at this
  --> this : Trial fun x => rexp (-a * x ^ 2)
  exact this.tempered_mul (by fp)
@[fun_prop] theorem rg_c (n a) : ContDiff ℝ (⊤:ℕ∞) (rg n a) := by unfold rg; /-> ⊢ ContDiff ℝ ↑⊤ fun r => r ^ n * rexp (-a * r ^ 2) -/ fp
theorem ga_t {a : ℝ} (h : 0 ≤ a) : Tempered fun r : ℝ => exp (-a*r^2) := by
  simpa using Tempered.gaussian (Tempered.id (E := ℝ)) h
@[fun_prop] theorem GB_t (t c) : Tempered (GB t c) := Tempered.sum _ fun j _ => (Tempered.const _).mul (ga_t (be_nn _ _))
theorem rg_d (n a r) : HasDerivAt (rg n a) (n * rg (n-1) a r - 2*a*rg (n+1) a r) r :=
  ((hasDerivAt_pow n r).mul ((hasDerivAt_pow 2 r).const_mul (-a)).exp).congr_deriv (by simp [rg]; ring)
theorem ftc0 {F F' : ℝ → ℝ} (d : ∀ x, HasDerivAt F (F' x) x) (h : Integrable F) (h' : Integrable F') (z : F 0 = 0) : ∫ r in Set.Ioi 0, F' r = 0 := by
  rw [integral_Ioi_of_hasDerivAt_of_tendsto' (fun x _ => d x) h'.integrableOn
    (tendsto_zero_of_hasDerivAt_of_integrableOn_Ioi (a := 0) (fun x _ => d x) h'.integrableOn h.integrableOn), z, sub_self]
theorem rg_int {a} (h : 0 < a) (n : ℕ) : ∫ r in Set.Ioi 0, rg (2*n) a r = √(π/a)/2 * ∏ i ∈ range n, ((2*(i:ℝ)+1)/(2*a)) := by
  induction n with
  --> ⊢ ∫ (r : ℝ) in Set.Ioi 0, rg (2 * 0) a r = √(π / a) / 2 * ∏ i ∈ range 0, (2 * ↑i + 1) / (2 * a)
  | zero => simpa [rg] using integral_gaussian_Ioi a
  | succ n ih =>
    --> ih : ∫ (r : ℝ) in Set.Ioi 0, rg (2 * n) a r = √(π / a) / 2 * ∏ i ∈ range n, (2 * ↑i + 1) / (2 * a)
    --> ⊢ ∫ (r : ℝ) in Set.Ioi 0, rg (2 * (n + 1)) a r = √(π / a) / 2 * ∏ i ∈ range (n + 1), (2 * ↑i + 1) / (2 * a)
    have I (n) := (rg_t n h).integrable
    --> I : ∀ (n : ℕ), Integrable (rg n a) volume
    have := ftc0 (rg_d (2*n+1) a) (I _) (((I _).const_mul _).sub ((I _).const_mul _)) (by simp [rg])
    --> this : ∫ (r : ℝ) in Set.Ioi 0, ↑(2 * n + 1) * rg (2 * n + 1 - 1) a r - 2 * a * rg (2 * n + 1 + 1) a r = 0
    rw [integral_sub ((I _).const_mul _).restrict ((I _).const_mul _).restrict, integral_const_mul, integral_const_mul] at this
    --> this : (↑(2 * n + 1) * ∫ (a_1 : ℝ) in Set.Ioi 0, rg (2 * n + 1 - 1) a a_1) - 2 * a * ∫ (a_1 : ℝ) in Set.Ioi 0, rg (2 * n + 1 + 1) a a_1 = 0
    rw [prod_range_succ, ← mul_assoc, ← ih, ← mul_div_assoc, eq_div_iff (by positivity), show 2*(n+1) = 2*n+1+1 by ring]
    --> ⊢ (∫ (r : ℝ) in Set.Ioi 0, rg (2 * n + 1 + 1) a r) * (2 * a) = (∫ (r : ℝ) in Set.Ioi 0, rg (2 * n) a r) * (2 * ↑n + 1)
    simp at this; /-> this : ((2 * ↑n + 1) * ∫ (a_1 : ℝ) in Set.Ioi 0, rg (2 * n) a a_1) - … = 0 -/ linarith
theorem RB_prim {a b : ℝ} (ha : 0 < a) (hb : 0 ≤ b) (W V : ℝ) (hf : RD f) :
    RB (fun r => W * exp (-b*r^2)) (fun r => V * exp (-b*r^2)) l (rg l a) f =
      (W*(a*(2*l+3)+b*l)+V) * ip (rg l (a+b)) f + (-2*W*a*(a+b)) * ip (rg (l+2) (a+b)) f := by
  have T (n) := rg_t n (by positivity : 0 < a+b)
  --> T : ∀ (n : ℕ), Trial (rg n (a + b))
  have t1 := T l; have t2 := T (l+1); have t3 := T (l+2); have t4 := T (l+3); have ft := hf.2
  --> t1 : Trial (rg l (a + b));  t2 : Trial (rg (l + 1) (a + b));  t3 : Trial (rg (l + 2) (a + b))
  --> t4 : Trial (rg (l + 3) (a + b));  ft : Trial f
  have i1 := rI_int (l := l) ((Tempered.const W).mul (ga_t hb)) ((Tempered.const V).mul (ga_t hb)) (rg_t l ha) ft
  --> i1 : Integrable (rI (fun x => W * rexp (-b * x ^ 2)) (fun x => V * rexp (-b * x ^ 2)) l (rg l a) f) volume
  have i2 : Integrable fun r => (W*(a*(2*l+3)+b*l)+V) * (r^2*(rg l (a+b) r * f r)) := by fp
  have i3 : Integrable fun r => (-2*W*a*(a+b)) * (r^2*(rg (l+2) (a+b) r * f r)) := by fp
  unfold RB ip
  --> ⊢ ∫ (r : ℝ) in Set.Ioi 0, rI (fun r => W * rexp (-b * r ^ 2)) (fun r => V * rexp (-b * r ^ 2)) l (rg l a) f r = (… * ∫ (r : ℝ) in Set.Ioi 0, r ^ 2 * (rg l (a + b) r * f r)) + -2 * W * a * (a + b) * ∫ (r : ℝ) in Set.Ioi 0, r ^ 2 * (rg (l + 2) (a + b) r * f r)
  rw [← integral_const_mul, ← integral_const_mul, ← integral_add i2.restrict i3.restrict, ← sub_eq_zero,
    ← integral_sub i1.restrict (i2.fun_add i3).restrict]
  --> ⊢ ∫ (a_1 : ℝ) in Set.Ioi 0, rI (fun x => W * rexp (-b * x ^ 2)) (fun x => V * rexp (-b * x ^ 2)) l (rg l a) f a_1 - (… * (a_1 ^ 2 * (rg l (a + b) a_1 * f a_1)) + -2 * W * a * (a + b) * (a_1 ^ 2 * (rg (l + 2) (a + b) a_1 * f a_1))) = 0
  refine ftc0 (F := fun r => (W*l/2 * rg (l+1) (a+b) r - W*a*rg (l+3) (a+b) r) * f r) (fun x => ?_) (by fp) (i1.sub (i2.add i3)) (by simp [rg])
  --> x : ℝ
  --> ⊢ HasDerivAt (fun r => (W * ↑l / 2 * rg (l + 1) (a + b) r - W * a * rg (l + 3) (a + b) r) * f r) (rI (fun x => W * rexp (-b * x ^ 2)) (fun x => V * rexp (-b * x ^ 2)) l (rg l a) f x - (… * (x ^ 2 * (rg l (a + b) x * f x)) + -2 * W * a * (a + b) * (x ^ 2 * (rg (l + 2) (a + b) x * f x)))) x
  refine ((((rg_d _ _ x).const_mul _).fun_sub ((rg_d _ _ x).const_mul _)).mul (hf.d x)).congr_deriv ?_
  --> ⊢ (W * ↑l / 2 * (↑(l + 1) * rg (l + 1 - 1) (a + b) x - 2 * (a + b) * rg (l + 1 + 1) (a + b) x) - W * a * (↑(l + 3) * rg (l + 3 - 1) (a + b) x - 2 * (a + b) * rg (l + 3 + 1) (a + b) x)) * f x + (W * ↑l / 2 * rg (l + 1) (a + b) x - W * a * rg (l + 3) (a + b) x) * pd 1 f x = … - …
  rw [rI, pd1 (rg l a), (rg_d l a x).deriv]
  --> ⊢ … = W * rexp (-b * x ^ 2) * ((x ^ 2 * ((↑l * rg (l - 1) a x - 2 * a * rg (l + 1) a x) * pd 1 f x) + ↑l * (↑l + 1) * (rg l a x * f x)) / 2) + x ^ 2 * (V * rexp (-b * x ^ 2)) * (rg l a x * f x) - …
  simp only [rg, show -(a+b)*x^2 = -a*x^2 + -b*x^2 by ring, exp_add]
  generalize rexp (-a*x^2) = p; generalize rexp (-b*x^2) = q
  --> p q : ℝ  ⊢ (long)
  cases l <;> simp <;> ring
def ru (t l : ℕ) (c : ℕ → ℝ) (r : ℝ) : ℝ := ∑ e ∈ range NA, c e * rg l (al t e) r
theorem ru_D (t l c) : RD (ru t l c) := ⟨by unfold ru; fp, by have this (e) := rg_t l (al_pos t e); unfold ru; /-> this : ∀ (e : ℕ), Trial (rg l (al t e))  ⊢ Trial fun r => ∑ e ∈ range NA, c e * rg l (al t e) r -/ fp⟩
theorem RB_ru (t W V c) (hf : RD f) : RB (GB t W) (GB t V) l (ru t l c) f = ∑ e ∈ range NA, c e * ∑ j ∈ range NB,
    RB (fun r => W j * exp (-be t j*r^2)) (fun r => V j * exp (-be t j*r^2)) l (rg l (al t e)) f := by
  have I (e j) := (rI_int (l := l) ((Tempered.const (W j)).mul (ga_t (be_nn t j))) ((Tempered.const (V j)).mul (ga_t (be_nn t j))) (rg_t l (al_pos t e)) hf.2).restrict (s := Set.Ioi 0)
  --> I : ∀ (e j : ℕ), Integrable (rI (fun x => W j * rexp (-be t j * x ^ 2)) (fun x => V j * rexp (-be t j * x ^ 2)) l (rg l (al t e)) f) (volume.restrict (Set.Ioi 0))
  unfold RB
  --> ⊢ ∫ (r : ℝ) in Set.Ioi 0, rI (GB t W) (GB t V) l (ru t l c) f r = ∑ e ∈ range NA, c e * ∑ j ∈ range NB, ∫ (r : ℝ) in Set.Ioi 0, rI … … l (rg l (al t e)) f r
  simp only [← integral_finsetSum _ fun j _ => I _ j]
  --> ⊢ … = ∑ x ∈ range NA, c x * ∫ (a : ℝ) in Set.Ioi 0, ∑ i ∈ range NB, rI (fun x => W i * rexp (-be t i * x ^ 2)) (fun x => V i * rexp (-be t i * x ^ 2)) l (rg l (al t x)) f a
  rw [← isum _ _ fun e _ => integrable_finsetSum _ fun j _ => I e j]
  --> ⊢ … = ∫ (x : ℝ) in Set.Ioi 0, ∑ i ∈ range NA, c i * ∑ i_1 ∈ range NB, rI (fun x => W i_1 * rexp (-be t i_1 * x ^ 2)) (fun x => V i_1 * rexp (-be t i_1 * x ^ 2)) l (rg l (al t i)) f x
  congr 1; ext r
  --> r : ℝ  ⊢ … = ∑ i ∈ range NA, c i * ∑ i_1 ∈ range NB, rI … … l (rg l (al t i)) f r
  have : pd 1 (ru t l c) r = ∑ e ∈ range NA, c e * pd 1 (rg l (al t e)) r := by
    unfold ru; rw [pd_sum _ fun i _ => (cda (rg_c _ _)).const_mul _]; /-> ⊢ ∑ i ∈ range NA, pd 1 (fun y => c i * rg l (al t i) y) r = ∑ e ∈ range NA, c e * pd 1 (rg l (al t e)) r -/ simp only [pd_const_mul]
  trans ∑ e ∈ range NA, c e * rI (GB t W) (GB t V) l (rg l (al t e)) f r
  --> ⊢ rI (GB t W) (GB t V) l (ru t l c) f r = ∑ e ∈ range NA, c e * rI (GB t W) (GB t V) l (rg l (al t e)) f r
  · simp only [rI, this, ru, sum_mul, mul_sum, ← sum_add_distrib, sum_div]; /-> ⊢ ∑ x ∈ range NA, (GB t W r * ((r ^ 2 * (c x * pd 1 (rg l (al t x)) r * pd 1 f r) + ↑l * (↑l + 1) * (c x * rg l (al t x) r * f r)) / 2) + r ^ 2 * GB t V r * (c x * rg l (al t x) r * f r)) = ∑ e ∈ range NA, c e * (GB t W r * ((r ^ 2 * (pd 1 (rg l (al t e)) r * pd 1 f r) + ↑l * (↑l + 1) * (rg l (al t e) r * f r)) / 2) + r ^ 2 * GB t V r * (rg l (al t e) r * f r)) -/ sring
  --> ⊢ ∑ e ∈ range NA, c e * rI (GB t W) (GB t V) l (rg l (al t e)) f r = …
  · congr! 2 with e
    --> e : ℕ;  a✝ : e ∈ range NA
    --> ⊢ … = ∑ i ∈ range NB, rI (fun x => W i * rexp (-be t i * x ^ 2)) (fun x => V i * rexp (-be t i * x ^ 2)) l (rg l (al t e)) f r
    simp only [rI, GB, sum_mul, mul_sum, ← sum_add_distrib]
def IX : Finset (ℕ × ℕ × ℕ) := range NA ×ˢ range NB ×ˢ range 2
def RF (t l : ℕ) (C : ℕ → ℕ → ℕ → ℝ) (r : ℝ) : ℝ := ∑ p ∈ IX, C p.1 p.2.1 p.2.2 * rg (l+2*p.2.2) (al t p.1 + be t p.2.1) r
theorem abp (t e j) : 0 < al t e + be t j := add_pos_of_pos_of_nonneg (al_pos _ _) (be_nn _ _)
theorem RF_D (t l C) : RD (RF t l C) := ⟨by unfold RF; fp, Trial.sum _ fun p _ => (rg_t _ (abp _ _ _)).tempered_mul (.const _)⟩
theorem ip_RF (t C) (hf : Trial f) : ip (RF t l C) f = ∑ p ∈ IX, C p.1 p.2.1 p.2.2 * ip (rg (l+2*p.2.2) (al t p.1 + be t p.2.1)) f :=
  ip_sum _ _ (fun _ => rg_t _ (abp _ _ _)) hf
theorem RB_RF (t W V c) (hf : RD f) : RB (GB t W) (GB t V) l (ru t l c) f = ip (RF t l fun e j k => c e * opc t l e j k (W j) (V j)) f := by
  simp only [RB_ru _ _ _ _ hf, ip_RF _ _ hf.2, IX, sum_product, mul_sum, RB_prim (al_pos _ _) (be_nn _ _) _ _ hf]
  --> ⊢ ∑ x ∈ range NA, ∑ i ∈ range NB, c x * ((W i * (al t x * (2 * ↑l + 3) + be t i * ↑l) + V i) * ip (rg l (al t x + be t i)) f + -2 * W i * al t x * (al t x + be t i) * ip (rg (l + 2) (al t x + be t i)) f) = ∑ x ∈ range NA, ∑ x_1 ∈ range NB, ∑ x_2 ∈ range 2, c x * opc t l x x_1 x_2 (W x_1) (V x_1) * ip (rg (l + 2 * x_2) (al t x + be t x_1)) f
  congr! 2
  --> a✝¹ : x✝¹ ∈ range NA;  a✝ : x✝ ∈ range NB
  --> ⊢ c x✝¹ * ((W x✝ * (al t x✝¹ * (2 * ↑l + 3) + be t x✝ * ↑l) + V x✝) * ip (rg l (al t x✝¹ + be t x✝)) f + -2 * W x✝ * al t x✝¹ * (al t x✝¹ + be t x✝) * ip (rg (l + 2) (al t x✝¹ + be t x✝)) f) = ∑ x ∈ range 2, c x✝¹ * opc t l x✝¹ x✝ x (W x✝) (V x✝) * ip (rg (l + 2 * x) (al t x✝¹ + be t x✝)) f
  simp [sum_range_succ, opc]; /-> ⊢ c x✝¹ * (… + -(2 * W x✝ * al t x✝¹ * (al t x✝¹ + be t x✝) * …)) = c x✝¹ * (W x✝ * (al t x✝¹ * (2 * ↑l + 3) + be t x✝ * ↑l) + V x✝) * ip (rg l (al t x✝¹ + be t x✝)) f + -(c x✝¹ * (2 * W x✝ * al t x✝¹ * (al t x✝¹ + be t x✝)) * ip (rg (l + 2) (al t x✝¹ + be t x✝)) f) -/ ring
theorem ip_rg {a b} (ha : 0 < a) (hb : 0 < b) (k k') : ip (rg (l+2*k) a) (rg (l+2*k') b) = rmom (l+k+k') (a+b) := by
  have e (n a) : rmom n a = √(π/a)/2 * ∏ i ∈ range (n+1), ((2*(i:ℝ)+1)/(2*a)) := by simp [rmom, mul_div_assoc]
  rw [e, ← rg_int (by positivity), ip]; congr 1; ext r
  --> r : ℝ  ⊢ r ^ 2 * (rg (l + 2 * k) a r * rg (l + 2 * k') b r) = rg (2 * (l + k + k' + 1)) (a + b) r
  simp only [rg, show -(a+b)*r^2 = -a*r^2 + -b*r^2 by ring, exp_add]; /-> ⊢ r ^ 2 * (r ^ (l + 2 * k) * rexp (-a * r ^ 2) * (r ^ (l + 2 * k') * rexp (-b * r ^ 2))) = r ^ (2 * (l + k + k' + 1)) * (rexp (-a * r ^ 2) * rexp (-b * r ^ 2)) -/ ring
theorem GB_lo (t c) {a b x : ℝ} (ha : 0 ≤ a) (hx : x ∈ Set.Icc a b) :
    ∑ j ∈ range NB, (if c j = 0 then 0 else c j * exp (-be t j * (if 0 < c j then b else a)^2)) ≤ GB t c x := by
  refine sum_le_sum fun j _ => ?_
  --> j : ℕ;  x✝ : j ∈ range NB
  --> ⊢ (if c j = 0 then 0 else c j * rexp (-be t j * (if 0 < c j then b else a) ^ 2)) ≤ c j * rexp (-be t j * x ^ 2)
  rw [gz]; have := be_nn t j; obtain ⟨h1, h2⟩ := hx; have := ha.trans h1
  --> this✝ : 0 ≤ be t j;  h1 : a ≤ x;  h2 : x ≤ b;  this : 0 ≤ x
  --> ⊢ c j * rexp (-be t j * (if 0 < c j then b else a) ^ 2) ≤ c j * rexp (-be t j * x ^ 2)
  simp only [neg_mul]
  --> ⊢ c j * rexp (-(be t j * (if 0 < c j then b else a) ^ 2)) ≤ c j * rexp (-(be t j * x ^ 2))
  split_ifs with h
  --> h : 0 < c j  ⊢ c j * rexp (-(be t j * b ^ 2)) ≤ c j * rexp (-(be t j * x ^ 2))
  · gcongr
  --> h : ¬0 < c j  ⊢ c j * rexp (-(be t j * a ^ 2)) ≤ c j * rexp (-(be t j * x ^ 2))
  · exact mul_le_mul_of_nonpos_left (by gcongr) (not_lt.1 h)
theorem GB_tail (t) (c : ℕ → ℝ) {a x : ℝ} (ha : 0 ≤ a) (hx : a ≤ x) :
    ∑ j ∈ range NB, (if j = 30 then c j else min 0 (c j) * exp (-be t j * a^2)) ≤ GB t c x := by
  refine sum_le_sum fun j _ => ?_
  --> j : ℕ;  x✝ : j ∈ range NB
  --> ⊢ (if j = 30 then c j else min 0 (c j) * rexp (-be t j * a ^ 2)) ≤ c j * rexp (-be t j * x ^ 2)
  have := be_nn t j
  --> this : 0 ≤ be t j
  split_ifs with h
  --> h : j = 30  ⊢ c j ≤ c j * rexp (-be t j * x ^ 2)
  · simp [be, h]
  --> h : ¬j = 30  ⊢ min 0 (c j) * rexp (-be t j * a ^ 2) ≤ c j * rexp (-be t j * x ^ 2)
  · simp only [neg_mul]
    --> ⊢ min 0 (c j) * rexp (-(be t j * a ^ 2)) ≤ c j * rexp (-(be t j * x ^ 2))
    exact le_trans (mul_le_mul_of_nonpos_left (by gcongr) (min_le_left _ _)) (mul_le_mul_of_nonneg_right (min_le_right _ _) (exp_pos _).le)
end PP
end
end

-- Module Atom
def Atom.Facts : Prop :=
  (((30 : ℕ) < (Numerics.«NB»)) ∧ ((((Numerics.«NB») ≤ (Numerics.«NA»)) ∧ (∀ «t» : ℕ, «t» < (3 : ℕ) → (∀ «e» : ℕ, «e» < (Numerics.«NA») → (((Numerics.«rc» «t» (0 : ℕ) (Numerics.«nx» «t» (0 : ℕ)) «e») = (0 : ℝ)) ∨ («e» < (30 : ℕ)))))) ∧ ((∀ «t» : ℕ, «t» < (3 : ℕ) → ((0 : ℝ) … (the rest restates the numerics in Lean)
section
noncomputable section
open QM Finset Real Numerics
namespace PP
theorem mgau {r0 a : ℝ} {n : ℕ} (c : ℝ) (ha : 0 ≤ a) : Minorant r0 n (fun x => c * exp (-a * x^2)) (bgau c a n) := by
  unfold bgau; by_cases h : a = 0
  · intro r R x _ _ _ _ _; simp [h, sum_range_succ']
  · simpa only [if_neg h] using minorant_gaussian c ha
theorem GB_add (t a b r) : GB t (fun j => a j + b j) r = GB t a r + GB t b r := by simp [GB, add_mul, sum_add_distrib]
theorem GB_mul (t c a r) : GB t (fun j => c * a j) r = c * GB t a r := by simp [GB, mul_sum, mul_assoc]
theorem GB_one (H : Atom.Facts) (t r) : GB t Numerics.one r = 1 := by simp [GB, Numerics.one, H.1.1, be]
theorem GB_c (H : Atom.Facts) (t c) : GB t (fun j => c * Numerics.one j) = fun _ => c := by ext; /-> ⊢ GB t (fun j => c * one j) x✝ = c -/ rw [GB_mul, GB_one H, mul_one]
theorem GB_nn {t c} (h : ∀ j < NB, 0 ≤ c j) (r) : 0 ≤ GB t c r := sum_nonneg fun j hj => mul_nonneg (h j (mr hj)) (exp_pos _).le
theorem GB_U (H : Atom.Facts) (t r) : GB t (Uc t) r = GB t (Pc t) r + eps t := by unfold Uc; /-> ⊢ GB t (fun j => Pc t j + eps t * one j) r = GB t (Pc t) r + eps t -/ rw [GB_add, GB_c H]
theorem P_nn (H : Atom.Facts) {t r} (ht : t < 3) (hr : 0 < r) : 0 ≤ GB t (Pc t) r := by
  obtain ⟨⟨-, -, -, -, -, a, b, c, -⟩, -, h, -⟩ := H
  --> a : 0 < NP;  b : pm 0 = 0;  c : pm NP = 0
  --> h : ∀ t < 3, ∀ i < NP, 0 ≤ Pmin t (pm i) (pm (i + 1)) 0 + ∑ k ∈ range 8, min 0 (Pmin t (pm i) (pm (i + 1)) (k + 1))
  exact (Minorant.sum fun j _ => mgau (Pc t j) (be_nn t j)).le (g := pm) (h t ht) a b.ge hr (b.le.trans hr.le) (.inl c)
theorem U_nn (H : Atom.Facts) {t r} (ht : t < 3) (hr : 0 < r) : 0 ≤ GB t (Uc t) r := by
  rw [GB_U H]; /-> ⊢ 0 ≤ GB t (Pc t) r + eps t -/ exact add_nonneg (P_nn H ht hr) (H.2.1 t ht).1.le
theorem W_nn (H : Atom.Facts) {t} (ht : t < 3) (r) : 0 ≤ GB t (Wc t) r := GB_nn (fun j hj => ((H.2.1 t ht).2.2 j hj).1) r
theorem rI_nn {w v : ℝ → ℝ} {r} (a : 0 ≤ w r) (b : 0 ≤ v r) (l f) : 0 ≤ rI w v l f f r := by simp only [rI, ← sq]; /-> ⊢ 0 ≤ w r * ((r ^ 2 * pd 1 f r ^ 2 + ↑l * (↑l + 1) * f r ^ 2) / 2) + r ^ 2 * v r * f r ^ 2 -/ positivity
theorem count (H : Atom.Facts) {t l} (ht : t < 3) (hl : l < 7) :
    IndexLE RD (fun f => RB (GB t (Wc t)) (GB t (Vc t)) l f f) (nq t l) := by
  refine .of_conditions RD.sub (range (nq t l)) (fun k f => f (rm (cut t l k))) (fun _ _ _ _ _ _ _ => rfl) (by simp) fun f hf z => ?_
  --> f : ℝ → ℝ;  hf : RD f;  z : ∀ a ∈ range (nq t l), f (rm (cut t l a)) = 0
  --> ⊢ 0 ≤ RB (GB t (Wc t)) (GB t (Vc t)) l f f
  obtain ⟨a, b, c, h⟩ := H.2.2.2.1 t ht l hl
  --> a : rA t l 0 = 0;  b : 0 ≤ rA t l NR
  --> c : 0 ≤ ∑ j ∈ range NB, if j = 30 then Vc t j else min 0 (Vc t j) * rexp (-be t j * rm NR ^ 2)
  --> h : ∀ i < NR, 0 ≤ rm i ∧ rm i < rm (i + 1) ∧ 0 < wlo t i ∧ |rA t l i| ≤ rM t l i * rm i ∧ |rB t l i| ≤ rM t l i * rm (i + 1) ∧ (rB t l i - rA t l i) / (rm (i + 1) - rm i) + 2 * rM t l i ^ 2 / wlo t i ≤ wlo t i * (↑l * (↑l + 1)) / 2 + min (vlo t i * rm i ^ 2) (vlo t i * rm (i + 1) ^ 2) ∧ (rA t l (i + 1) ≤ rB t l i ∨ (∑ k ∈ range (nq t l), if cut t l k = i + 1 then 1 else 0) ≠ 0)
  obtain ⟨r0, rn⟩ := H.1.2.2.2.2.2.2.2.2
  --> r0 : rm 0 = 0;  rn : 0 ≤ rm NR
  refine cells (f := f) (g := rm) (A := rA t l) (B := rB t l) (rI_int (GB_t _ _) (GB_t _ _) hf.2 hf.2) NR r0 a (fun i hi => ?_) b
    fun r hr => rI_nn (W_nn H ht r) (c.trans (GB_tail t _ rn hr.le)) _ _
  --> i : ℕ;  hi : i < NR
  --> ⊢ rB t l i * f (rm (i + 1)) ^ 2 - rA t l i * f (rm i) ^ 2 ≤ ∫ (r : ℝ) in rm i..rm (i + 1), rI (GB t (Wc t)) (GB t (Vc t)) l f f r ∧ (rA t l (i + 1) ≤ rB t l i ∨ f (rm (i + 1)) = 0)
  obtain ⟨h1, h2, h3, h4, h5, h6, h7⟩ := h i hi
  --> h1 : 0 ≤ rm i;  h2 : rm i < rm (i + 1);  h3 : 0 < wlo t i;  h4 : |rA t l i| ≤ rM t l i * rm i
  --> h5 : |rB t l i| ≤ rM t l i * rm (i + 1)
  --> h6 : (rB t l i - rA t l i) / (rm (i + 1) - rm i) + 2 * rM t l i ^ 2 / wlo t i ≤ wlo t i * (↑l * (↑l + 1)) / 2 + min (vlo t i * rm i ^ 2) (vlo t i * rm (i + 1) ^ 2)
  --> h7 : rA t l (i + 1) ≤ rB t l i ∨ (∑ k ∈ range (nq t l), if cut t l k = i + 1 then 1 else 0) ≠ 0
  refine ⟨cell (GB_t _ _) (GB_t _ _) hf h1 h2 h3 h4 h5 (fun x hx => ⟨GB_lo t _ h1 hx, GB_lo t _ h1 hx⟩) h6, h7.imp id fun h => ?_⟩
  --> h : (∑ k ∈ range (nq t l), if cut t l k = i + 1 then 1 else 0) ≠ 0  ⊢ f (rm (i + 1)) = 0
  obtain ⟨k, hk, e⟩ := exists_ne_zero_of_sum_ne_zero h
  --> k : ℕ;  hk : k ∈ range (nq t l);  e : (if cut t l k = i + 1 then 1 else 0) ≠ 0
  have e : cut t l k = i+1 := by simpa using e
  exact e ▸ z k hk
theorem ip_RF_ru (t l C c) : ip (RF t l C) (ru t l c) = ∑ f ∈ range NA, c f * ∑ e ∈ range NA, ∑ j ∈ range NB, ∑ k ∈ range 2, C e j k * RM t (l+k) e j f 30 := by
  rw [ip_comm]; unfold ru
  --> ⊢ ip (fun r => ∑ e ∈ range NA, c e * rg l (al t e) r) (RF t l C) = …
  rw [ip_sum _ _ (fun _ => rg_t _ (al_pos _ _)) (RF_D _ _ _).2]
  --> ⊢ ∑ i ∈ range NA, c i * ip (rg l (al t i)) (RF t l C) = …
  congr! 2 with f
  --> f : ℕ;  a✝ : f ∈ range NA
  --> ⊢ ip (rg l (al t f)) (RF t l C) = ∑ e ∈ range NA, ∑ j ∈ range NB, ∑ k ∈ range 2, C e j k * RM t (l + k) e j f 30
  rw [ip_comm, ip_RF _ _ (rg_t _ (al_pos _ _))]
  --> ⊢ ∑ p ∈ IX, C p.1 p.2.1 p.2.2 * ip (rg (l + 2 * p.2.2) (al t p.1 + be t p.2.1)) (rg l (al t f)) = …
  simp only [IX, sum_product]
  --> ⊢ ∑ x ∈ range NA, ∑ x_1 ∈ range NB, ∑ x_2 ∈ range 2, C x x_1 x_2 * ip (rg (l + 2 * x_2) (al t x + be t x_1)) (rg l (al t f)) = …
  congr! 4 with e _ j _ k
  --> e : ℕ;  a✝² : e ∈ range NA;  j : ℕ;  a✝¹ : j ∈ range NB;  k : ℕ;  a✝ : k ∈ range 2
  --> ⊢ ip (rg (l + 2 * k) (al t e + be t j)) (rg l (al t f)) = RM t (l + k) e j f 30
  rw [RM, show be t 30 = 0 by simp [be], add_zero]
  --> ⊢ ip (rg (l + 2 * k) (al t e + be t j)) (rg l (al t f)) = rmom (l + k) (al t e + be t j + al t f)
  exact ip_rg (l := l) (abp t e j) (al_pos t f) k 0
def ry (t l : ℕ) (f : ℝ → ℝ) (i : ℕ) := ip (RF t l (HC t l i)) f
theorem RB_add {w v v' f} (l) (hw : Tempered w) (hv : Tempered v) (hv' : Tempered v') (hf : Trial f) (c : ℝ) :
    RB w (fun r => v r + c * v' r) l f f = RB w v l f f + c * RB (fun _ => 0) v' l f f := by
  unfold RB
  --> ⊢ ∫ (r : ℝ) in Set.Ioi 0, rI w (fun r => v r + c * v' r) l f f r = (∫ (r : ℝ) in Set.Ioi 0, rI w v l f f r) + c * ∫ (r : ℝ) in Set.Ioi 0, rI (fun x => 0) v' l f f r
  rw [← integral_const_mul, ← integral_add (rI_int hw hv hf hf).restrict ((rI_int (.const _) hv' hf hf).const_mul _).restrict]
  --> ⊢ … = ∫ (a : ℝ) in Set.Ioi 0, rI w v l f f a + c * rI (fun x => 0) v' l f f a
  congr 1; ext; simp only [rI]; /-> ⊢ w x✝ * ((x✝ ^ 2 * (pd 1 f x✝ * pd 1 f x✝) + ↑l * (↑l + 1) * (f x✝ * f x✝)) / 2) + x✝ ^ 2 * (v x✝ + c * v' x✝) * (f x✝ * f x✝) = w x✝ * ((x✝ ^ 2 * (pd 1 f x✝ * pd 1 f x✝) + ↑l * (↑l + 1) * (f x✝ * f x✝)) / 2) + x✝ ^ 2 * v x✝ * (f x✝ * f x✝) + c * (0 * ((x✝ ^ 2 * (pd 1 f x✝ * pd 1 f x✝) + ↑l * (↑l + 1) * (f x✝ * f x✝)) / 2) + x✝ ^ 2 * v' x✝ * (f x✝ * f x✝)) -/ ring
theorem baz (H : Atom.Facts) {t l f} (ht : t < 3) (hl : l < 6) (hf : RD f) :
    ∑ a ∈ range (nf t l), (∑ i ∈ range (nf t l), TZ t l a i * ry t l f i)^2 ≤ RB (fun _ => 0) (GB t (Uc t)) l f f := by
  have ep := (H.2.1 t ht).1
  --> ep : 0 < eps t
  have e0 : RB (fun _ => 0) (GB t (Uc t)) l f f = RB (fun _ => 0) (GB t (Pc t)) l f f + eps t * ip f f := by
    rw [show GB t (Uc t) = fun r => GB t (Pc t) r + eps t * 1 by ext; simp [GB_U H], RB_add l (.const _) (GB_t _ _) (.const _) hf.2]
    --> ⊢ RB (fun x => 0) (GB t (Pc t)) l f f + eps t * RB (fun x => 0) (fun x => 1) l f f = …
    simp [RB, rI, ip]
  --> e0 : RB (fun x => 0) (GB t (Uc t)) l f f = RB (fun x => 0) (GB t (Pc t)) l f f + eps t * ip f f
  have e1 (a) {f} (hf : RD f) : RB (fun _ => 0) (GB t (Pc t)) l (ru t l (bz t l a)) f = ip (RF t l (PB t l a)) f := by
    rw [← GB_c H t 0, RB_RF _ _ _ _ hf]; /-> ⊢ ip (RF t l fun e j k => bz t l a e * opc t l e j k (0 * one j) (Pc t j)) f = ip (RF t l (PB t l a)) f -/ rfl
  --> e1 : ∀ (a : ℕ) {f : ℝ → ℝ}, RD f → RB (fun x => 0) (GB t (Pc t)) l (ru t l (bz t l a)) f = ip (RF t l (PB t l a)) f
  have e2 (a) : ∑ i ∈ range (nf t l), TZ t l a i * ry t l f i = ip (RF t l (PB t l a)) f + ip (RF t l (EC t l a)) f := by
    simp only [ry, ip_RF _ _ hf.2, ← sum_add_distrib, ← add_mul, EC, add_sub_cancel, sum_mul, mul_sum]
    --> ⊢ ∑ x ∈ range (nf t l), ∑ i ∈ IX, TZ t l a x * (HC t l x i.1 i.2.1 i.2.2 * ip (rg (l + 2 * i.2.2) (al t i.1 + be t i.2.1)) f) = ∑ x ∈ IX, ∑ i ∈ range (nf t l), TZ t l a i * HC t l i x.1 x.2.1 x.2.2 * ip (rg (l + 2 * x.2.2) (al t x.1 + be t x.2.1)) f
    rw [sum_comm]; /-> ⊢ ∑ y ∈ IX, ∑ x ∈ range (nf t l), TZ t l a x * (HC t l x y.1 y.2.1 y.2.2 * ip (rg (l + 2 * y.2.2) (al t y.1 + be t y.2.1)) f) = … -/ sring
  refine le_trans (by simp) (sum_sq_le_of_projection (d := fun _ => 1) (b := fun a => ∑ i ∈ range (nf t l), TZ t l a i * ry t l f i) (fun c => ?_) (H.2.2.2.2.2.1 t ht l hl))
  --> c : ℕ → ℝ
  --> ⊢ 2 * ∑ i ∈ range (nf t l), c i * ∑ i_1 ∈ range (nf t l), TZ t l i i_1 * ry t l f i_1 - quad (nf t l) (GZ t l) c ≤ RB (fun x => 0) (GB t (Uc t)) l f f
  have p1 := (RB_form (l := l) (.const 0) (GB_t t (Pc t))).projection (n := nf t l)
    (fun f _ => setIntegral_nonneg measurableSet_Ioi fun r hr => rI_nn le_rfl (P_nn H ht hr) _ _) (fun a _ => ru_D t l (bz t l a)) hf c
  --> p1 : 2 * ∑ i ∈ range (nf t l), c i * RB (fun x => 0) (GB t (Pc t)) l (ru t l (bz t l i)) f - quad (nf t l) (fun i j => RB (fun x => 0) (GB t (Pc t)) l (ru t l (bz t l i)) (ru t l (bz t l j))) c ≤ RB (fun x => 0) (GB t (Pc t)) l f f
  have p2 := mul_le_mul_of_nonneg_left (ip_form.projection (n := nf t l) (fun f _ => ip_nn f) (fun a _ => RF_D t l (EC t l a)) hf (fun a => c a / eps t)) ep.le
  --> p2 : eps t * (2 * ∑ i ∈ range (nf t l), c i / eps t * ip (RF t l (EC t l i)) f - quad (nf t l) (fun i j => ip (RF t l (EC t l i)) (RF t l (EC t l j))) fun a => c a / eps t) ≤ eps t * ip f f
  rw [e0]; refine le_trans (le_of_eq ?_) (add_le_add p1 p2)
  --> ⊢ … = 2 * ∑ i ∈ range (nf t l), c i * RB (fun x => 0) (GB t (Pc t)) l (ru t l (bz t l i)) f - quad (nf t l) (fun i j => RB (fun x => 0) (GB t (Pc t)) l (ru t l (bz t l i)) (ru t l (bz t l j))) c + eps t * (2 * ∑ i ∈ range (nf t l), c i / eps t * ip (RF t l (EC t l i)) f - quad (nf t l) (fun i j => ip (RF t l (EC t l i)) (RF t l (EC t l j))) fun a => c a / eps t)
  rw [quad_congr (A := GZ t l) (B := fun a b => ip (RF t l (PB t l a)) (ru t l (bz t l b)) + ip (RF t l (EC t l a)) (RF t l (EC t l b)) / eps t)]
  --> ⊢ … - quad (nf t l) (fun a b => ip (RF t l (PB t l a)) (ru t l (bz t l b)) + ip (RF t l (EC t l a)) (RF t l (EC t l b)) / eps t) c = …
  · simp only [e2, e1 _ hf, e1 _ (ru_D _ _ _)]
    --> ⊢ 2 * ∑ x ∈ range (nf t l), c x * (ip (RF t l (PB t l x)) f + ip (RF t l (EC t l x)) f) - … = 2 * ∑ x ∈ range (nf t l), c x * ip (RF t l (PB t l x)) f - quad (nf t l) (fun i j => ip (RF t l (PB t l i)) (ru t l (bz t l j))) c + …
    rw [mul_sub, sub_add_sub_comm]; congr 1 <;> simp only [quad, mul_sum, ← sum_add_distrib]
    --> ⊢ ∑ i ∈ range (nf t l), 2 * (c i * (ip (RF t l (PB t l i)) f + ip (RF t l (EC t l i)) f)) = ∑ x ∈ range (nf t l), (2 * (c x * ip (RF t l (PB t l x)) f) + eps t * (2 * (c x / eps t * ip (RF t l (EC t l x)) f)))
    · refine sum_congr rfl fun _ _ => ?_; /-> x✝ : x✝¹ ∈ range (nf t l)  ⊢ 2 * (c x✝¹ * (ip (RF t l (PB t l x✝¹)) f + ip (RF t l (EC t l x✝¹)) f)) = 2 * (c x✝¹ * ip (RF t l (PB t l x✝¹)) f) + eps t * (2 * (c x✝¹ / eps t * ip (RF t l (EC t l x✝¹)) f)) -/ field_simp
    --> ⊢ ∑ x ∈ range (nf t l), ∑ x_1 ∈ range (nf t l), c x * (ip (RF t l (PB t l x)) (ru t l (bz t l x_1)) + ip (RF t l (EC t l x)) (RF t l (EC t l x_1)) / eps t) * c x_1 = ∑ x ∈ range (nf t l), ∑ x_1 ∈ range (nf t l), (c x * ip (RF t l (PB t l x)) (ru t l (bz t l x_1)) * c x_1 + eps t * (c x / eps t * ip (RF t l (EC t l x)) (RF t l (EC t l x_1)) * (c x_1 / eps t)))
    · refine sum_congr rfl fun _ _ => sum_congr rfl fun _ _ => ?_; /-> x✝² : x✝³ ∈ range (nf t l);  x✝ : x✝¹ ∈ range (nf t l)  ⊢ c x✝³ * (ip (RF t l (PB t l x✝³)) (ru t l (bz t l x✝¹)) + ip (RF t l (EC t l x✝³)) (RF t l (EC t l x✝¹)) / eps t) * c x✝¹ = c x✝³ * ip (RF t l (PB t l x✝³)) (ru t l (bz t l x✝¹)) * c x✝¹ + eps t * (c x✝³ / eps t * ip (RF t l (EC t l x✝³)) (RF t l (EC t l x✝¹)) * (c x✝¹ / eps t)) -/ field_simp
  --> ⊢ ∀ i < nf t l, ∀ j < nf t l, GZ t l i j = ip (RF t l (PB t l i)) (ru t l (bz t l j)) + … / eps t
  · intro a ha b hb
    --> a : ℕ;  ha : a < nf t l;  b : ℕ;  hb : b < nf t l
    --> ⊢ GZ t l a b = ip (RF t l (PB t l a)) (ru t l (bz t l b)) + ip (RF t l (EC t l a)) (RF t l (EC t l b)) / eps t
    rw [ip_RF_ru, ip_RF _ _ (RF_D _ _ _).2]
    --> ⊢ GZ t l a b = ∑ f ∈ range NA, bz t l b f * ∑ e ∈ range NA, ∑ j ∈ range NB, ∑ k ∈ range 2, PB t l a e j k * RM t (l + k) e j f 30 + (∑ p ∈ IX, EC t l a p.1 p.2.1 p.2.2 * ip (rg (l + 2 * p.2.2) (al t p.1 + be t p.2.1)) (RF t l (EC t l b))) / eps t
    simp only [ip_comm _ (RF t l (EC t l b)), ip_RF _ _ (rg_t _ (abp _ _ _)), ip_rg (abp _ _ _) (abp _ _ _), GZ, PH, IX, sum_product]
    congr 2
    --> ⊢ ∑ e ∈ range NA, ∑ j ∈ range NB, ∑ k ∈ range 2, EC t l a e j k * EH t l b e j k = ∑ x ∈ range NA, ∑ x_1 ∈ range NB, ∑ x_2 ∈ range 2, EC t l a x x_1 x_2 * ∑ x_3 ∈ range NA, ∑ x_4 ∈ range NB, ∑ x_5 ∈ range 2, EC t l b x_3 x_4 x_5 * rmom (l + x_5 + x_2) (al t x_3 + be t x_4 + (al t x + be t x_1))
    refine sum_congr rfl fun e _ => sum_congr rfl fun j _ => sum_congr rfl fun k _ => ?_
    --> e : ℕ;  x✝² : e ∈ range NA;  j : ℕ;  x✝¹ : j ∈ range NB;  k : ℕ;  x✝ : k ∈ range 2
    --> ⊢ EC t l a e j k * EH t l b e j k = EC t l a e j k * ∑ x ∈ range NA, ∑ x_1 ∈ range NB, ∑ x_2 ∈ range 2, EC t l b x x_1 x_2 * rmom (l + x_2 + k) (al t x + be t x_1 + (al t e + be t j))
    by_cases z : EC t l a e j k = 0
    --> z : EC t l a e j k = 0
    · simp [z]
    --> z : ¬EC t l a e j k = 0
    rw [EH, if_pos ⟨hb, fun h => z (by simpa using sum_eq_zero_iff.1 h a (mem_range.2 ha))⟩]
    --> ⊢ (EC t l a e j k * ∑ f ∈ range NA, ∑ i ∈ range NB, ∑ n ∈ range 2, if EC t l b f i n = 0 then 0 else EC t l b f i n * RM t (l + k + n) e j f i) = …
    simp only [gz, RM, add_right_comm l k, add_comm (al t e + be t j)]
theorem quad_blk (a b c : ℕ) (M : ℕ → ℕ → ℝ) (y) : quad (a+b+c) (fun i j => if a ≤ i ∧ a ≤ j ∧ i < a+b ∧ j < a+b then M i j else 0) y =
    quad b (fun i j => M (a+i) (a+j)) fun i => y (a+i) := by
  have k (f : ℕ → ℝ) (h : ∀ i, i < a ∨ a+b ≤ i → f i = 0) : ∑ i ∈ range (a+b+c), f i = ∑ i ∈ range b, f (a+i) := by
    rw [sum_range_add, sum_range_add, sum_eq_zero fun i hi => h i (.inl (mr hi)), sum_eq_zero (s := range c) fun i _ => h _ (.inr (by omega))]; /-> ⊢ 0 + ∑ x ∈ range b, f (a + x) + 0 = ∑ i ∈ range b, f (a + i) -/ simp
  simp only [quad]
  --> ⊢ ∑ x ∈ range (a + b + c), ∑ x_1 ∈ range (a + b + c), (y x * if a ≤ x ∧ a ≤ x_1 ∧ x < a + b ∧ x_1 < a + b then M x x_1 else 0) * y x_1 = ∑ x ∈ range b, ∑ x_1 ∈ range b, y (a + x) * M (a + x) (a + x_1) * y (a + x_1)
  rw [k _ fun i hi => sum_eq_zero fun j _ => by rw [if_neg (by omega)]; /-> i : ℕ;  hi : i < a ∨ a + b ≤ i;  j : ℕ;  x✝ : j ∈ range (a + b + c)  ⊢ y i * 0 * y j = 0 -/ simp]
  --> ⊢ ∑ i ∈ range b, ∑ x ∈ range (a + b + c), (y (a + i) * if a ≤ a + i ∧ a ≤ x ∧ a + i < a + b ∧ x < a + b then M (a + i) x else 0) * y x = …
  refine sum_congr rfl fun i hi => ?_
  --> i : ℕ;  hi : i ∈ range b  ⊢ … = ∑ x ∈ range b, y (a + i) * M (a + i) (a + x) * y (a + x)
  rw [k _ fun j hj => by rw [if_neg (by omega)]; /-> j : ℕ;  hj : j < a ∨ a + b ≤ j  ⊢ y (a + i) * 0 * y j = 0 -/ simp]
  --> ⊢ ∑ i_1 ∈ range b, (y (a + i) * if a ≤ a + i ∧ a ≤ a + i_1 ∧ a + i < a + b ∧ a + i_1 < a + b then M (a + i) (a + i_1) else 0) * y (a + i_1) = …
  exact sum_congr rfl fun j hj => by simp [mr hi, mr hj]
theorem useTT (H : Atom.Facts) {t l f c y z} {M : ℕ → ℕ → ℝ} (ht : t < 3) (hl : l < 6) (hf : RD f) (hc : 0 ≤ c)
    (h : psd (nf t l) fun i j => TT t l c (M i j) y z i j) :
    0 ≤ c * RB (fun _ => 0) (GB t (Uc t)) l f f + quad (nx t l) M (ry t l f) + y * quad (ng t l) (UM t l) (fun i => ry t l f (nx t l + i)) +
      z * ∑ i ∈ range (nq t l), ry t l f (nx t l + ng t l + i)^2 := by
  have h := quad_nonneg h (ry t l f)
  --> h : 0 ≤ quad (nf t l) (fun i j => TT t l c (M i j) y z i j) (ry t l f)
  have b := mul_le_mul_of_nonneg_left (baz H ht hl hf) hc
  --> b : c * ∑ a ∈ range (nf t l), (∑ i ∈ range (nf t l), TZ t l a i * ry t l f i) ^ 2 ≤ c * RB (fun x => 0) (GB t (Uc t)) l f f
  simp only [TT, quad_add, quad_mul, quad_sum, quad_outer, quad_diagonal] at h
  have e1 := quad_blk 0 (nx t l) (ng t l + nq t l) M (ry t l f)
  --> e1 : quad (0 + nx t l + (ng t l + nq t l)) (fun i j => if 0 ≤ i ∧ 0 ≤ j ∧ i < 0 + nx t l ∧ j < 0 + nx t l then M i j else 0) (ry t l f) = quad (nx t l) (fun i j => M (0 + i) (0 + j)) fun i => ry t l f (0 + i)
  simp only [zero_add, zero_le, true_and, ← add_assoc] at e1
  --> e1 : quad (nx t l + ng t l + nq t l) (fun i j => if i < nx t l ∧ j < nx t l then M i j else 0) (ry t l f) = quad (nx t l) (fun i j => M i j) fun i => ry t l f i
  unfold nf at h b
  --> b : c * ∑ a ∈ range (nx t l + ng t l + nq t l), (∑ i ∈ range (nx t l + ng t l + nq t l), TZ t l a i * ry t l f i) ^ 2 ≤ …
  rw [e1, quad_blk] at h
  simp only [add_tsub_cancel_left, quad_mul, ← sq] at h
  --> h : 0 ≤ c * ∑ x ∈ range (nx t l + ng t l + nq t l), (∑ i ∈ range (nx t l + ng t l + nq t l), TZ t l x i * ry t l f i) ^ 2 + ((quad (nx t l) (fun i j => M i j) fun i => ry t l f i) + ((y * quad (ng t l) (UM t l) fun i => ry t l f (nx t l + i)) + ∑ i ∈ range (nx t l + ng t l + nq t l), (if nx t l + ng t l ≤ i then z else 0) * ry t l f i ^ 2))
  have e2 : ∑ i ∈ range (nx t l + ng t l + nq t l), (if nx t l + ng t l ≤ i then z else 0) * ry t l f i^2 = z * ∑ i ∈ range (nq t l), ry t l f (nx t l + ng t l + i)^2 := by
    rw [sum_range_add, sum_eq_zero fun i hi => by simp [(mr hi).not_ge]]; /-> ⊢ 0 + ∑ x ∈ range (nq t l), (if nx t l + ng t l ≤ nx t l + ng t l + x then z else 0) * ry t l f (nx t l + ng t l + x) ^ 2 = … -/ simp [mul_sum]
  linarith
def yS (A l m : ℕ) (f : Space → ℝ) (k : ℕ) := SF (fn A l m (rc (ty A) l k)) f
def yG (A l m : ℕ) (f : Space → ℝ) (k : ℕ) := ∫ x, pr A l m (gex (ty A) l k) x * f x
def QS (A : ℕ) (M : ℕ → ℕ → ℕ → ℝ) (f : Space → ℝ) := ∑ l ∈ range 6, ∑ m ∈ range (2*l+1), quad (nx (ty A) l) (M l) (yS A l m f)
def QG (A : ℕ) (f : Space → ℝ) := ∑ l ∈ range 6, ∑ m ∈ range (2*l+1), quad (ng (ty A) l) (UM (ty A) l) (yG A l m f)
theorem ip_wave (H : Atom.Facts) {A l m : ℕ} {f} (hm : m < 2*l+1) (hf : Test f) (c : ℕ → ℝ) (w v : ℝ) :
    ip (RF (ty A) l fun e j k => c e * opc (ty A) l e j k (w * Numerics.one j) (v * Numerics.one j)) (partialWave (ctr A) l ((m:ℤ)-l) f) =
    ∫ x, (∑ e ∈ range NA, c e * ((w * (al (ty A) e * (2*l+3)) + v - w * (2 * al (ty A) e^2 * ‖x - ctr A‖^2)) * pr A l m e x)) * f x := by
  set t := ty A
  --> ⊢ ip (RF t l fun e j k => c e * opc t l e j k (w * one j) (v * one j)) (partialWave (ctr A) l (↑m - ↑l) f) = ∫ (x : Space), (∑ e ∈ range NA, c e * ((w * (al t e * (2 * ↑l + 3)) + v - w * (2 * al t e ^ 2 * ‖x - ctr A‖ ^ 2)) * pr A l m e x)) * f x
  have e1 : (RF t l fun e j k => c e * opc t l e j k (w * Numerics.one j) (v * Numerics.one j)) = fun r => r^l * ∑ e ∈ range NA,
      c e * ((w * (al t e * (2*l+3)) + v - w * (2 * al t e^2 * r^2)) * exp (-al t e * r^2)) := by
    ext r; simp only [RF, IX, sum_product, mul_sum]
    --> r : ℝ
    --> ⊢ ∑ x ∈ range NA, ∑ x_1 ∈ range NB, ∑ x_2 ∈ range 2, c x * opc t l x x_1 x_2 (w * one x_1) (v * one x_1) * rg (l + 2 * x_2) (al t x + be t x_1) r = ∑ i ∈ range NA, r ^ l * (c i * ((w * (al t i * (2 * ↑l + 3)) + v - w * (2 * al t i ^ 2 * r ^ 2)) * rexp (-al t i * r ^ 2)))
    refine sum_congr rfl fun e _ => ?_
    --> e : ℕ;  x✝ : e ∈ range NA
    --> ⊢ ∑ x ∈ range NB, ∑ x_1 ∈ range 2, c e * opc t l e x x_1 (w * one x) (v * one x) * rg (l + 2 * x_1) (al t e + be t x) r = r ^ l * (c e * ((w * (al t e * (2 * ↑l + 3)) + v - w * (2 * al t e ^ 2 * r ^ 2)) * rexp (-al t e * r ^ 2)))
    rw [sum_eq_single_of_mem 30 (mem_range.2 H.1.1) fun j _ h => by simp [opc, Numerics.one, h]]
    --> ⊢ ∑ x ∈ range 2, c e * opc t l e 30 x (w * one 30) (v * one 30) * rg (l + 2 * x) (al t e + be t 30) r = …
    simp [sum_range_succ, opc, Numerics.one, be, rg]; /-> ⊢ c e * (w * (al t e * (2 * ↑l + 3)) + v) * (r ^ l * rexp (-(al t e * r ^ 2))) + -(c e * (2 * w * al t e * al t e) * (r ^ (l + 2) * rexp (-(al t e * r ^ 2)))) = r ^ l * (c e * (… * rexp (-(al t e * r ^ 2)))) -/ ring
  have e2 (x) : timesHarmonic (RF t l fun e j k => c e * opc t l e j k (w * Numerics.one j) (v * Numerics.one j)) l ((m:ℤ)-l) (x - ctr A) =
      ∑ e ∈ range NA, c e * ((w * (al t e * (2*l+3)) + v - w * (2 * al t e^2 * ‖x - ctr A‖^2)) * pr A l m e x) := by
    rw [e1, timesHarmonic_pow_mul (mIcc hm)]; simp only [sum_mul, pr, YY, t]; /-> ⊢ ∑ i ∈ range NA, c i * ((w * (al (ty A) i * (2 * ↑l + 3)) + v - w * (2 * al (ty A) i ^ 2 * ‖x - ctr A‖ ^ 2)) * rexp (-al (ty A) i * ‖x - ctr A‖ ^ 2)) * solidHarmonic l (↑m - ↑l) (x - ctr A) = ∑ e ∈ range NA, c e * ((w * (al (ty A) e * (2 * ↑l + 3)) + v - w * (2 * al (ty A) e ^ 2 * ‖x - ctr A‖ ^ 2)) * (solidHarmonic l (↑m - ↑l) (x - ctr A) * rexp (-al (ty A) e * ‖x - ctr A‖ ^ 2))) -/ sring
  rw [ip, ← integral_timesHarmonic_mul] <;> simp only [e2]
  --> ⊢ Integrable (fun x => …) volume
  fp
theorem quad_cx {n M} {x y : ℕ → ℝ} (h : ∀ i < n, x i = y i) : quad n M x = quad n M y :=
  sum_congr rfl fun i hi => sum_congr rfl fun j hj => by rw [h i (mr hi), h j (mr hj)]
theorem ry_S (H : Atom.Facts) {A l m : ℕ} {f} (hm : m < 2*l+1) (hf : Test f) (i) (hi : i < nx (ty A) l) :
    ry (ty A) l (partialWave (ctr A) l ((m:ℤ)-l) f) i = yS A l m f i := by
  unfold ry HC; simp only [if_pos hi]
  --> ⊢ ip (RF (ty A) l fun e j k => rc (ty A) l i e * opc (ty A) l e j k (1 * one j) (kap * one j)) (partialWave (ctr A) l (↑m - ↑l) f) = yS A l m f i
  rw [ip_wave H hm hf, yS, SF_eq hm _ _ hf.trial, Sop_fn hm]; /-> ⊢ ∫ (x : Space), (∑ e ∈ range NA, rc (ty A) l i e * ((1 * (al (ty A) e * (2 * ↑l + 3)) + kap - 1 * (2 * al (ty A) e ^ 2 * ‖x - ctr A‖ ^ 2)) * pr A l m e x)) * f x = ∫ (x : Space), (fun x => ∑ e ∈ range NA, rc (ty A) l i e * ((al (ty A) e * (2 * ↑l + 3) + kap - 2 * al (ty A) e ^ 2 * ‖x - ctr A‖ ^ 2) * pr A l m e x)) x * f x -/ simp only [one_mul]
theorem ry_G (H : Atom.Facts) {A l m : ℕ} {f} (hl : l < 6) (hm : m < 2*l+1) (hf : Test f) (i) (hi : i < ng (ty A) l) :
    ry (ty A) l (partialWave (ctr A) l ((m:ℤ)-l) f) (nx (ty A) l + i) = yG A l m f i := by
  unfold ry HC; simp only [add_lt_iff_neg_left, Nat.not_lt_zero, if_false, add_lt_add_iff_left, if_pos hi]
  --> ⊢ ip (RF (ty A) l fun e j k => (if e = gex (ty A) l (nx (ty A) l + i - nx (ty A) l) then 1 else 0) * opc (ty A) l e j k (0 * one j) (1 * one j)) (partialWave (ctr A) l (↑m - ↑l) f) = yG A l m f i
  rw [ip_wave H hm hf, yG]; /-> ⊢ ∫ (x : Space), (∑ e ∈ range NA, … * ((0 * (al (ty A) e * (2 * ↑l + 3)) + 1 - 0 * (2 * al (ty A) e ^ 2 * ‖x - ctr A‖ ^ 2)) * pr A l m e x)) * f x = ∫ (x : Space), pr A l m (gex (ty A) l i) x * f x -/ simp [H.2.2.2.2.2.2.2.2.2.1 _ (ty_lt A) l hl i hi]
theorem lift3 (H : Atom.Facts) (A : ℕ) (W V : ℕ → ℝ) (M : ℕ → ℕ → ℕ → ℝ) (y : ℝ) (hW : ∀ r, 0 ≤ GB (ty A) W r)
    (tl : ∀ f, RD f → 0 ≤ RB (GB (ty A) W) (GB (ty A) V) 6 f f)
    (h : ∀ l < 6, ∀ f, RD f → 0 ≤ RB (GB (ty A) W) (GB (ty A) V) l f f + quad (nx (ty A) l) (M l) (ry (ty A) l f) +
      y * quad (ng (ty A) l) (UM (ty A) l) (fun i => ry (ty A) l f (nx (ty A) l + i))) {f} (hf : Trial f) :
    0 ≤ (∫ x, pot A W x * (gradSq f x / 2)) + (∫ x, pot A V x * f x^2) + QS A M f + y * QG A f := by
  obtain ⟨F, a⟩ := hf.exists_approximates
  --> F : ℕ → Space → ℝ;  a : Approximates F f
  have tq (n M) {Y : ℕ → ℕ → ℝ} {y : ℕ → ℝ} (h : ∀ i, Filter.Tendsto (fun k => Y k i) .atTop (nhds (y i))) :
      Filter.Tendsto (fun k => quad n M (Y k)) .atTop (nhds (quad n M y)) :=
    tendsto_finsetSum _ fun i _ => tendsto_finsetSum _ fun j _ => ((h i).mul_const _).mul (h j)
  have t1 : Filter.Tendsto (fun k => QS A M (F k)) .atTop (nhds (QS A M f)) :=
    tendsto_finsetSum _ fun l _ => tendsto_finsetSum _ fun m hm => tq _ _ fun i => by
      --> l : ℕ;  x✝ : l ∈ range 6;  m : ℕ;  hm : m ∈ range (2 * l + 1);  i : ℕ
      --> ⊢ Filter.Tendsto (fun k => yS A l m (F k) i) Filter.atTop (nhds (yS A l m f i))
      simp only [yS, SF_eq (mr hm) _ _ hf, SF_eq (mr hm) _ _ (a.test _).trial]
      --> ⊢ Filter.Tendsto (fun k => ∫ (x : Space), Sop (fn A l m (rc (ty A) l i)) x * F k x) Filter.atTop (nhds (∫ (x : Space), Sop (fn A l m (rc (ty A) l i)) x * f x))
      exact a.value.integral_mul (Sop_t (mr hm) _ _).weight
  have t2 : Filter.Tendsto (fun k => QG A (F k)) .atTop (nhds (QG A f)) :=
    tendsto_finsetSum _ fun l _ => tendsto_finsetSum _ fun m hm => tq _ _ fun i => a.value.integral_mul (pr_t _ _ _ _).weight
  refine ge_of_tendsto' (((((a.gradSq.div_const 2).integral_mul (pot_t A W).weight).add (a.value.sq.integral_mul (pot_t A V).weight)).add t1).add (t2.const_mul y)) fun n => ?_
  --> n : ℕ
  --> ⊢ 0 ≤ ((∫ (x : Space), pot A W x * (gradSq (F n) x / 2)) + ∫ (x : Space), pot A V x * F n x ^ 2) + QS A M (F n) + y * QG A (F n)
  have hg := a.test n; generalize F n = g at hg
  --> g : Space → ℝ;  hg : Test g
  --> ⊢ 0 ≤ ((∫ (x : Space), pot A W x * (gradSq g x / 2)) + ∫ (x : Space), pot A V x * g x ^ 2) + QS A M g + y * QG A g
  have c1 := (GB_t (ty A) W).continuous; have c2 := (GB_t (ty A) V).continuous
  --> c1 : Continuous (GB (ty A) W);  c2 : Continuous (GB (ty A) V)
  have s := sum_radialEnergy_le (ctr A) 6 hg (fun r _ => hW r) c1.locallyIntegrable ((continuous_pow 2).mul c2).locallyIntegrable c1.measurable c2.measurable
    fun R hR => RB_self ▸ tl R ⟨hR.smooth, hR.trial⟩
  --> s : ∑ l ∈ range 6, ∑ m ∈ Icc (-↑l) ↑l, radialEnergy (GB (ty A) W) (GB (ty A) V) l (partialWave (ctr A) l m g) ≤ ∫ (x : Space), GB (ty A) W ‖x - ctr A‖ * (gradSq g x / 2) + GB (ty A) V ‖x - ctr A‖ * g x ^ 2
  rw [← integral_add (by fp) (by fp)]
  --> ⊢ 0 ≤ (∫ (a : Space), pot A W a * (gradSq g a / 2) + pot A V a * g a ^ 2) + QS A M g + y * QG A g
  refine le_trans ?_ (add_le_add (add_le_add s le_rfl) le_rfl)
  --> ⊢ 0 ≤ ∑ l ∈ range 6, ∑ m ∈ Icc (-↑l) ↑l, radialEnergy (GB (ty A) W) (GB (ty A) V) l (partialWave (ctr A) l m g) + QS A M g + y * QG A g
  have re (l : ℕ) (F : ℤ → ℝ) : ∑ m ∈ Icc (-l:ℤ) l, F m = ∑ m ∈ range (2*l+1), F ((m:ℤ)-l) := by
    symm; /-> ⊢ ∑ m ∈ range (2 * l + 1), F (↑m - ↑l) = ∑ m ∈ Icc (-↑l) ↑l, F m -/ apply sum_nbij' (fun m : ℕ => (m:ℤ)-l) (fun m => (m+l).toNat) <;> simp <;> omega
  simp only [QS, QG, re, mul_sum, ← sum_add_distrib]
  --> ⊢ 0 ≤ ∑ x ∈ range 6, ∑ x_1 ∈ range (2 * x + 1), (radialEnergy (GB (ty A) W) (GB (ty A) V) x (partialWave (ctr A) x (↑x_1 - ↑x) g) + quad (nx (ty A) x) (M x) (yS A x x_1 g) + y * quad (ng (ty A) x) (UM (ty A) x) (yG A x x_1 g))
  refine sum_nonneg fun l hl => sum_nonneg fun m hm => ?_
  --> l : ℕ;  hl : l ∈ range 6;  m : ℕ;  hm : m ∈ range (2 * l + 1)
  --> ⊢ 0 ≤ radialEnergy (GB (ty A) W) (GB (ty A) V) l (partialWave (ctr A) l (↑m - ↑l) g) + quad (nx (ty A) l) (M l) (yS A l m g) + y * quad (ng (ty A) l) (UM (ty A) l) (yG A l m g)
  have T := test_partialWave hg (ctr A) l ((m:ℤ)-l)
  --> T : Test (partialWave (ctr A) l (↑m - ↑l) g)
  have := h l (mr hl) _ ⟨T.smooth, T.trial⟩
  --> this : 0 ≤ RB (GB (ty A) W) (GB (ty A) V) l (partialWave (ctr A) l (↑m - ↑l) g) (partialWave (ctr A) l (↑m - ↑l) g) + quad (nx (ty A) l) (M l) (ry (ty A) l (partialWave (ctr A) l (↑m - ↑l) g)) + y * quad (ng (ty A) l) (UM (ty A) l) fun i => ry (ty A) l (partialWave (ctr A) l (↑m - ↑l) g) (nx (ty A) l + i)
  rwa [RB_self, quad_cx (ry_S H (mr hm) hg), quad_cx (ry_G H (mr hl) (mr hm) hg)] at this
theorem lift0 (H : Atom.Facts) (A : ℕ) {c y} (hc : 0 ≤ c) (M : ℕ → ℕ → ℕ → ℝ)
    (h : ∀ l < 6, psd (nf (ty A) l) fun i j => TT (ty A) l c (-M l i j) y 0 i j) {f} (hf : Trial f) :
    QS A M f ≤ c * (∫ x, pot A (Uc (ty A)) x * f x^2) + y * QG A f := by
  have e (l f) : RB (GB (ty A) fun j => 0 * Numerics.one j) (GB (ty A) fun j => c * Uc (ty A) j) l f f = c * RB (fun _ => 0) (GB (ty A) (Uc (ty A))) l f f := by
    simp only [RB, rI, GB_mul, ← integral_const_mul]; congr 1; ext; /-> ⊢ 0 * GB (ty A) one x✝ * ((x✝ ^ 2 * (pd 1 f x✝ * pd 1 f x✝) + ↑l * (↑l + 1) * (f x✝ * f x✝)) / 2) + x✝ ^ 2 * (c * GB (ty A) (Uc (ty A)) x✝) * (f x✝ * f x✝) = c * (0 * ((x✝ ^ 2 * (pd 1 f x✝ * pd 1 f x✝) + ↑l * (↑l + 1) * (f x✝ * f x✝)) / 2) + x✝ ^ 2 * GB (ty A) (Uc (ty A)) x✝ * (f x✝ * f x✝)) -/ ring
  --> e : ∀ (l : ℕ) (f : ℝ → ℝ), RB (GB (ty A) fun j => 0 * one j) (GB (ty A) fun j => c * Uc (ty A) j) l f f = c * RB (fun x => 0) (GB (ty A) (Uc (ty A))) l f f
  have := lift3 H A (fun j => 0 * Numerics.one j) (fun j => c * Uc (ty A) j) (fun l i j => -M l i j) y (by simp [GB])
    (fun f _ => e 6 f ▸ mul_nonneg hc (setIntegral_nonneg measurableSet_Ioi fun r hr => rI_nn le_rfl (U_nn H (ty_lt A) hr) _ _))
    (fun l hl f hf => by rw [e]; linarith [useTT H (ty_lt A) hl hf hc (h l hl)]) hf
  --> this : 0 ≤ ((∫ (x : Space), pot A (fun j => 0 * one j) x * (gradSq f x / 2)) + ∫ (x : Space), pot A (fun j => c * Uc (ty A) j) x * f x ^ 2) + QS A (fun l i j => -M l i j) f + y * QG A f
  simp only [pot, GB_mul, mul_assoc, integral_const_mul, QS, quad_neg, sum_neg_distrib] at this ⊢
  --> this : 0 ≤ ((0 * ∫ (a : Space), GB (ty A) one ‖a - ctr A‖ * (gradSq f a / 2)) + c * ∫ (a : Space), GB (ty A) (Uc (ty A)) ‖a - ctr A‖ * f a ^ 2) + -∑ x ∈ range 6, ∑ x_1 ∈ range (2 * x + 1), quad (nx (ty A) x) (M x) (yS A x x_1 f) + y * QG A f
  --> ⊢ ∑ l ∈ range 6, ∑ m ∈ range (2 * l + 1), quad (nx (ty A) l) (M l) (yS A l m f) ≤ (c * ∫ (x : Space), GB (ty A) (Uc (ty A)) ‖x - ctr A‖ * f x ^ 2) + y * QG A f
  linarith
theorem atom1 (H : Atom.Facts) (A) {f} (hf : Trial f) : QS A (FM (ty A)) f ≤ ∫ x, pot A (Uc (ty A)) x * f x^2 := by
  simpa using lift0 H A zero_le_one _ (H.2.2.2.2.2.2.1 _ (ty_lt A)) hf
theorem atom2 (H : Atom.Facts) (A) {f} (hf : Trial f) : QS A (NM (ty A)) f ≤ eta * (∫ x, pot A (Uc (ty A)) x * f x^2) + QG A f := by
  simpa using lift0 H A H.1.2.2.2.2.1 _ (H.2.2.2.2.2.2.2.1 _ (ty_lt A)) hf
theorem atom3 (H : Atom.Facts) (A) {f} (hf : Trial f) :
    (1+dlt (ty A)) * (∫ x, pot A (Uc (ty A)) x * f x^2) + gam (ty A) * (∫ x, pot A (Bc (ty A)) x * f x^2) ≤
      (∫ x, pot A (Wc (ty A)) x * (gradSq f x / 2)) + ep2 (ty A) * (∫ x, f x^2) + dlt (ty A) * QS A (FM (ty A)) f + QS A (NM (ty A)) f +
      ∑ l ∈ range 6, ∑ m ∈ range (2*l+1), ∑ k ∈ range (nx (ty A) l), yS A l m f k^2 := by
  have ht := ty_lt A
  --> ht : ty A < 3
  have e (l) {f} (hf : RD f) : RB (GB (ty A) (Wc (ty A))) (GB (ty A) fun j => Vc (ty A) j + lam * Uc (ty A) j) l f f =
      RB (GB (ty A) (Wc (ty A))) (GB (ty A) (Vc (ty A))) l f f + lam * RB (fun _ => 0) (GB (ty A) (Uc (ty A))) l f f := by
    rw [← RB_add l (GB_t _ _) (GB_t _ _) (GB_t _ _) hf.2]; congr 1; ext; /-> x✝ : ℝ  ⊢ GB (ty A) (fun j => Vc (ty A) j + lam * Uc (ty A) j) x✝ = GB (ty A) (Vc (ty A)) x✝ + lam * GB (ty A) (Uc (ty A)) x✝ -/ rw [GB_add, GB_mul]
  --> e : ∀ (l : ℕ) {f : ℝ → ℝ}, RD f → RB (GB (ty A) (Wc (ty A))) (GB (ty A) fun j => Vc (ty A) j + lam * Uc (ty A) j) l f f = RB (GB (ty A) (Wc (ty A))) (GB (ty A) (Vc (ty A))) l f f + lam * RB (fun x => 0) (GB (ty A) (Uc (ty A))) l f f
  have := lift3 H A (Wc (ty A)) (fun j => Vc (ty A) j + lam * Uc (ty A) j) (fun l i j => dlt (ty A) * FM (ty A) l i j + NM (ty A) l i j + if i = j then 1 else 0) 0 (W_nn H ht)
    (fun f hf => ?_) (fun l hl f hf => ?_) hf
  --> this : 0 ≤ ((∫ (x : Space), pot A (Wc (ty A)) x * (gradSq f x / 2)) + ∫ (x : Space), pot A (fun j => Vc (ty A) j + lam * Uc (ty A) j) x * f x ^ 2) + QS A (fun l i j => dlt (ty A) * FM (ty A) l i j + NM (ty A) l i j + if i = j then 1 else 0) f + 0 * QG A f
  · have p (x) : pot A (fun j => Vc (ty A) j + lam * Uc (ty A) j) x * f x^2 = ep2 (ty A) * f x^2 - (1+dlt (ty A)) * (pot A (Uc (ty A)) x * f x^2) - gam (ty A) * (pot A (Bc (ty A)) x * f x^2) := by
      simp only [pot, Vc, GB_add, GB_mul, GB_one H]; /-> ⊢ (ep2 (ty A) * 1 + (-(1 + dlt (ty A) + lam) * GB (ty A) (Uc (ty A)) ‖x - ctr A‖ + -gam (ty A) * GB (ty A) (Bc (ty A)) ‖x - ctr A‖) + lam * GB (ty A) (Uc (ty A)) ‖x - ctr A‖) * f x ^ 2 = ep2 (ty A) * f x ^ 2 - (1 + dlt (ty A)) * (GB (ty A) (Uc (ty A)) ‖x - ctr A‖ * f x ^ 2) - gam (ty A) * (GB (ty A) (Bc (ty A)) ‖x - ctr A‖ * f x ^ 2) -/ ring
    simp only [p] at this
    --> this : 0 ≤ (… + ∫ (x : Space), ep2 (ty A) * f x ^ 2 - (1 + dlt (ty A)) * (pot A (Uc (ty A)) x * f x ^ 2) - gam (ty A) * (pot A (Bc (ty A)) x * f x ^ 2)) + … + 0 * QG A f
    rw [integral_sub (by fp) (by fp), integral_sub (by fp) (by fp)] at this
    --> this : 0 ≤ … + (((∫ (a : Space), ep2 (ty A) * f a ^ 2) - ∫ (a : Space), (1 + dlt (ty A)) * (pot A (Uc (ty A)) a * f a ^ 2)) - ∫ (a : Space), gam (ty A) * (pot A (Bc (ty A)) a * f a ^ 2)) + … + 0 * QG A f
    simp only [integral_const_mul, QS, quad_add, quad_mul, quad_diagonal, sum_add_distrib, one_mul, ← mul_sum] at this ⊢
    --> ⊢ … ≤ … + dlt (ty A) * ∑ l ∈ range 6, ∑ m ∈ range (2 * l + 1), quad (nx (ty A) l) (FM (ty A) l) (yS A l m f) + ∑ l ∈ range 6, ∑ m ∈ range (2 * l + 1), quad (nx (ty A) l) (NM (ty A) l) (yS A l m f) + …
    linarith
  --> hf✝ : Trial f✝;  f : ℝ → ℝ;  hf : RD f
  --> ⊢ 0 ≤ RB (GB (ty A) (Wc (ty A))) (GB (ty A) fun j => Vc (ty A) j + lam * Uc (ty A) j) 6 f f
  · have c := count H ht (by norm_num : 6 < 7)
    --> c : IndexLE RD (fun f => RB (GB (ty A) (Wc (ty A))) (GB (ty A) (Vc (ty A))) 6 f f) (nq (ty A) 6)
    rw [(H.2.1 _ ht).2.1, indexLE_zero] at c
    --> c : ∀ (f : ℝ → ℝ), RD f → 0 ≤ RB (GB (ty A) (Wc (ty A))) (GB (ty A) (Vc (ty A))) 6 f f
    rw [e _ hf]
    --> ⊢ 0 ≤ RB (GB (ty A) (Wc (ty A))) (GB (ty A) (Vc (ty A))) 6 f f + lam * RB (fun x => 0) (GB (ty A) (Uc (ty A))) 6 f f
    exact add_nonneg (c f hf) (mul_nonneg H.1.2.2.2.1 (setIntegral_nonneg measurableSet_Ioi fun r hr => rI_nn le_rfl (U_nn H ht hr) _ _))
  --> hf✝ : Trial f✝;  l : ℕ;  hl : l < 6;  f : ℝ → ℝ;  hf : RD f
  --> ⊢ 0 ≤ RB (GB (ty A) (Wc (ty A))) (GB (ty A) fun j => Vc (ty A) j + lam * Uc (ty A) j) l f f + quad (nx (ty A) l) (fun i j => dlt (ty A) * FM (ty A) l i j + NM (ty A) l i j + if i = j then 1 else 0) (ry (ty A) l f) + 0 * quad (ng (ty A) l) (UM (ty A) l) fun i => ry (ty A) l f (nx (ty A) l + i)
  · have a := useTT H ht hl hf H.1.2.2.2.1 (H.2.2.2.2.2.2.2.2.1 _ ht l hl)
    --> a : 0 ≤ (lam * RB (fun x => 0) (GB (ty A) (Uc (ty A))) l f f + quad (nx (ty A) l) (fun i j => dlt (ty A) * FM (ty A) l i j + NM (ty A) l i j + if i = j then 1 else 0) (ry (ty A) l f) + 0 * quad (ng (ty A) l) (UM (ty A) l) fun i => ry (ty A) l f (nx (ty A) l + i)) + -1 * ∑ i ∈ range (nq (ty A) l), ry (ty A) l f (nx (ty A) l + ng (ty A) l + i) ^ 2
    have b := (RB_form (GB_t _ _) (GB_t _ _)).finite_rank_le (count H ht (by omega : l < 7)) (d := fun _ => 1) (fun i _ => ru_D (ty A) l (uq (ty A) l i)) (by simp)
      (psd_congr (H.2.2.2.2.1 _ ht l hl) fun i _ j _ => by rw [RB_RF _ _ _ _ (ru_D _ _ _), ip_RF_ru]; rfl) f hf
    --> b : 0 ≤ RB (GB (ty A) (Wc (ty A))) (GB (ty A) (Vc (ty A))) l f f + ∑ i ∈ range (nq (ty A) l), RB (GB (ty A) (Wc (ty A))) (GB (ty A) (Vc (ty A))) l (ru (ty A) l (uq (ty A) l i)) f ^ 2 / 1
    have c (i) : RB (GB (ty A) (Wc (ty A))) (GB (ty A) (Vc (ty A))) l (ru (ty A) l (uq (ty A) l i)) f = ry (ty A) l f (nx (ty A) l + ng (ty A) l + i) := by
      rw [RB_RF _ _ _ _ hf, ry]; congr 2; ext e j k; rw [HC, if_neg (by omega), if_neg (by omega)]; /-> e j k : ℕ  ⊢ uq (ty A) l i e * opc (ty A) l e j k (Wc (ty A) j) (Vc (ty A) j) = uq (ty A) l (nx (ty A) l + ng (ty A) l + i - (nx (ty A) l + ng (ty A) l)) e * opc (ty A) l e j k (Wc (ty A) j) (Vc (ty A) j) -/ simp
    simp only [c, div_one] at b
    --> b : 0 ≤ … + ∑ x ∈ range (nq (ty A) l), ry (ty A) l f (nx (ty A) l + ng (ty A) l + x) ^ 2
    rw [e _ hf]; /-> ⊢ 0 ≤ RB (GB (ty A) (Wc (ty A))) (GB (ty A) (Vc (ty A))) l f f + lam * RB (fun x => 0) (GB (ty A) (Uc (ty A))) l f f + … + … -/ linarith
end PP
end
end

-- Module Two
section
noncomputable section
open QM Finset Real Numerics
namespace PP
def Ok (i : ℕ) : Prop := fl i < 6 ∧ fm i < 2 * fl i + 1
def FN (i : ℕ) : Space → ℝ := fn (fa i) (fl i) (fm i) (rc (ty (fa i)) (fl i) (fk i))
@[fun_prop] theorem FN_t (i) : Trial (FN i) := fn_t _ _ _ _
theorem iss {X ι κ} [MeasurableSpace X] {μ : Measure X} (s : Finset ι) (t : Finset κ) (c : ι → ℝ) (d : κ → ℝ) {f : ι → X → ℝ} {g : κ → X → ℝ}
    (h : ∀ i j, Integrable (fun x => f i x * g j x) μ) :
    ∫ x, (∑ i ∈ s, c i * f i x) * (∑ j ∈ t, d j * g j x) ∂μ = ∑ i ∈ s, c i * ∑ j ∈ t, d j * ∫ x, f i x * g j x ∂μ := by
  rw [integral_sum_mul_sum _ _ _ _ fun i _ j _ => h i j]; simp only [mul_sum]; sring
theorem ivss {ι κ} (s : Finset ι) (t : Finset κ) (c : ι → ℝ) (d : κ → ℝ) {V : Space → ℝ} {f : ι → Space → ℝ} {g : κ → Space → ℝ}
    (h : ∀ i j, Integrable (fun x => V x * (f i x * g j x))) :
    ∫ x, V x * ((∑ i ∈ s, c i * f i x) * (∑ j ∈ t, d j * g j x)) = ∑ i ∈ s, c i * ∑ j ∈ t, d j * ∫ x, V x * (f i x * g j x) := by
  simp only [← mul_assoc] at h ⊢
  --> h : ∀ (i : ι) (j : κ), Integrable (fun x => V x * f i x * g j x) volume
  --> ⊢ ∫ (x : Space), (V x * ∑ i ∈ s, c i * f i x) * ∑ j ∈ t, d j * g j x = ∑ x ∈ s, c x * ∑ x_1 ∈ t, d x_1 * ∫ (x_2 : Space), V x_2 * f x x_2 * g x_1 x_2
  rw [← iss s t c d h]; congr 1; ext x; congr 1; rw [mul_sum]; /-> x : Space  ⊢ ∑ i ∈ s, V x * (c i * f i x) = ∑ i ∈ s, c i * (V x * f i x) -/ sring
def HE (s : ℕ) (τ : Fin 3 → ℕ) (x : Space) : ℝ := ∑ e ∈ range NA, hco s e * hermiteGauss (al (ty (sa s)) e) τ (x - ctr (sa s))
theorem hg_t (t e τ) (c : Space) : Trial fun x => hermiteGauss (al t e) τ (x - c) := trial_hermiteGauss (al_pos _ _) (by fp)
theorem hg_c (a τ) (c : Space) : ContDiff ℝ (⊤:ℕ∞) fun x => hermiteGauss a τ (x - c) := contDiff_hermiteGauss.comp (by fp)
@[fun_prop] theorem HE_t (s τ) : Trial (HE s τ) := Trial.sum _ fun _ _ => (hg_t _ _ _ _).tempered_mul (.const _)
theorem HE_c (s τ) : ContDiff ℝ (⊤:ℕ∞) (HE s τ) := ContDiff.sum fun _ _ => contDiff_const.mul (hg_c _ _ _)
theorem HE_d (s τ k) : pd (unit k) (HE s τ) = HE s (τ + Pi.single k 1) := by
  unfold HE; rw [pd_sum' _ _ fun _ => hg_c _ _ _]; /-> ⊢ (fun x => ∑ i ∈ range NA, hco s i * pd (unit k) (fun x => hermiteGauss (al (ty (sa s)) i) τ (x - ctr (sa s))) x) = fun x => ∑ e ∈ range NA, hco s e * hermiteGauss (al (ty (sa s)) e) (τ + Pi.single k 1) (x - ctr (sa s)) -/ simp only [pd_translate (f := hermiteGauss _ _), pd_hermiteGauss]
theorem pull (s t : Finset ℕ) (a b : ℕ → ℝ) (f : ℕ → ℕ → ℝ) : ∑ i ∈ s, a i * ∑ j ∈ t, b j * f i j = ∑ j ∈ t, b j * ∑ i ∈ s, a i * f i j := by
  simp only [mul_sum]; rw [sum_comm]; sring
theorem HE_ov (s z τ σ) : ∫ x, HE s τ x * HE z σ x = (-1)^(τ 0 + τ 1 + τ 2) * OV s z (τ 0 + σ 0) (τ 1 + σ 1) (τ 2 + σ 2) := by
  let L (F : ℕ → ℝ) := ∑ a ∈ range (τ 0 + σ 0 + 1), gco (sa s) (sa z) 0 (τ 0 + σ 0) a * ∑ b ∈ range (τ 1 + σ 1 + 1), gco (sa s) (sa z) 1 (τ 1 + σ 1) b * ∑ c ∈ range (τ 2 + σ 2 + 1), gco (sa s) (sa z) 2 (τ 2 + σ 2) c * F (a+b+c)
  have lin (c : ℕ → ℝ) (F : ℕ → ℕ → ℝ) : L (fun n => ∑ e ∈ range NA, c e * F e n) = ∑ e ∈ range NA, c e * L (F e) := by
    simp only [L, pull (range (_+1)) (range NA)]
  have g (A B k t n) (x : ℝ) : (if 2*n < t then 0 else gco A B k t n * x) = gco A B k t n * x := by
    split_ifs with h; simp [gco, HermiteGaussian.coefficient_eq_zero (.inr h)]; /-> h : ¬2 * n < t  ⊢ gco A B k t n * x = gco A B k t n * x -/ rfl
  have e1 : OV s z (τ 0 + σ 0) (τ 1 + σ 1) (τ 2 + σ 2) = L fun n => R2 s z n := by simp only [OV, g, L]
  simp only [e1, R2, R1, gz, lin, HE]
  --> ⊢ ∫ (x : Space), (∑ e ∈ range NA, hco s e * hermiteGauss (al (ty (sa s)) e) τ (x - ctr (sa s))) * ∑ e ∈ range NA, hco z e * hermiteGauss (al (ty (sa z)) e) σ (x - ctr (sa z)) = (-1) ^ (τ 0 + τ 1 + τ 2) * ∑ x ∈ range NA, hco z x * ∑ e ∈ range NA, hco s e * L fun n => R0 n (sa s) (sa z) x e
  rw [iss _ _ _ _ fun e f => ((hg_t _ _ _ _).tempered_mul (hg_t _ _ _ _).tempered).integrable, pull]
  --> ⊢ ∑ j ∈ range NA, hco z j * ∑ i ∈ range NA, hco s i * ∫ (x : Space), hermiteGauss (al (ty (sa s)) i) τ (x - ctr (sa s)) * hermiteGauss (al (ty (sa z)) j) σ (x - ctr (sa z)) = …
  simp only [mul_sum]; refine sum_congr rfl fun f _ => sum_congr rfl fun e _ => ?_
  --> f : ℕ;  x✝¹ : f ∈ range NA;  e : ℕ;  x✝ : e ∈ range NA
  --> ⊢ hco z f * (hco s e * ∫ (x : Space), hermiteGauss (al (ty (sa s)) e) τ (x - ctr (sa s)) * hermiteGauss (al (ty (sa z)) f) σ (x - ctr (sa z))) = (-1) ^ (τ 0 + τ 1 + τ 2) * (hco z f * (hco s e * L fun n => R0 n (sa s) (sa z) f e))
  simp only [R0, RE, RP, ← mul_assoc (√_ ^ 3), mul_right_comm (√_ ^ 3) (rexp _)]
  --> ⊢ … = (-1) ^ (τ 0 + τ 1 + τ 2) * (hco z f * (hco s e * L fun n => √(π / (al (ty (sa s)) e + al (ty (sa z)) f)) ^ 3 * (-2 * (al (ty (sa s)) e * al (ty (sa z)) f / (al (ty (sa s)) e + al (ty (sa z)) f))) ^ n * rexp (-(al (ty (sa s)) e * al (ty (sa z)) f / (al (ty (sa s)) e + al (ty (sa z)) f)) * dd (sa s) (sa z))))
  simp only [mul_assoc (√_ ^ 3)]
  --> ⊢ … = (-1) ^ (τ 0 + τ 1 + τ 2) * (hco z f * (hco s e * L fun n => … * (… * …)))
  have hp := al_pos (ty (sa s)) e; have hq := al_pos (ty (sa z)) f
  --> hp : 0 < al (ty (sa s)) e;  hq : 0 < al (ty (sa z)) f
  generalize al (ty (sa s)) e = p at *; generalize al (ty (sa z)) f = q at *
  --> p : ℝ;  hp : 0 < p;  q : ℝ;  hq : 0 < q
  --> ⊢ hco z f * (hco s e * ∫ (x : Space), hermiteGauss p τ (x - ctr (sa s)) * hermiteGauss q σ (x - ctr (sa z))) = (-1) ^ (τ 0 + τ 1 + τ 2) * (hco z f * (hco s e * L fun n => √(π / (p + q)) ^ 3 * ((-2 * (p * q / (p + q))) ^ n * rexp (-(p * q / (p + q)) * dd (sa s) (sa z)))))
  have e2 (x : Space) : hermiteGauss p τ (x - ctr (sa s)) * hermiteGauss q σ (x - ctr (sa z)) = (-1)^(τ 0+τ 1+τ 2) * (-1)^(σ 0+σ 1+σ 2) * (hermiteGauss p τ (ctr (sa s) - x) * hermiteGauss q σ (ctr (sa z) - x)) := by
    rw [← neg_sub _ x, ← neg_sub _ x, hermiteGauss_neg, hermiteGauss_neg]; /-> ⊢ (-1) ^ (τ 0 + τ 1 + τ 2) * hermiteGauss p τ (ctr (sa s) - x) * ((-1) ^ (σ 0 + σ 1 + σ 2) * hermiteGauss q σ (ctr (sa z) - x)) = … -/ ring
  simp only [e2]; rw [integral_const_mul, hermiteGauss_overlap hp hq.le]
  --> ⊢ hco z f * (hco s e * ((-1) ^ (τ 0 + τ 1 + τ 2) * (-1) ^ (σ 0 + σ 1 + σ 2) * ((-1) ^ (σ 0 + σ 1 + σ 2) * √(π / (p + q)) ^ 3 * hermiteGauss (p * q / (p + q)) (τ + σ) (ctr (sa s) - ctr (sa z))))) = …
  generalize p*q/(p+q) = μ; generalize √(π/(p+q))^3 = w
  --> μ w : ℝ
  --> ⊢ hco z f * (hco s e * (… * ((-1) ^ (σ 0 + σ 1 + σ 2) * w * hermiteGauss μ (τ + σ) (ctr (sa s) - ctr (sa z))))) = (-1) ^ (τ 0 + τ 1 + τ 2) * (hco z f * (hco s e * L fun n => w * ((-2 * μ) ^ n * rexp (-μ * dd (sa s) (sa z)))))
  have e3 : L (fun n => w * ((-2*μ)^n * exp (-μ * dd (sa s) (sa z)))) = w * hermiteGauss μ (τ+σ) (ctr (sa s) - ctr (sa z)) := by
    rw [hermiteGauss_eq_prod, Fin.prod_univ_three, mul_assoc]
    --> ⊢ … = w * (HermiteGaussian.D ((τ + σ) 0) μ ((ctr (sa s) - ctr (sa z)).ofLp 0) * (HermiteGaussian.D ((τ + σ) 1) μ ((ctr (sa s) - ctr (sa z)).ofLp 1) * HermiteGaussian.D ((τ + σ) 2) μ ((ctr (sa s) - ctr (sa z)).ofLp 2)))
    simp only [HermiteGaussian.D_eq_sum (Nat.lt_add_one _), L, gco, dd, s3, Pi.add_apply, PiLp.sub_apply, ctr_apply, Fin.val_zero, Fin.val_one, Fin.val_two, mul_add, exp_add, pow_add]
    simp only [sum_mul]; simp only [mul_sum]; sring
  rw [e3]; /-> ⊢ … = (-1) ^ (τ 0 + τ 1 + τ 2) * (hco z f * (hco s e * (w * hermiteGauss μ (τ + σ) (ctr (sa s) - ctr (sa z))))) -/ rcases neg_one_pow_eq_or ℝ (σ 0+σ 1+σ 2) with h | h <;> rw [h] <;> ring
def FD (i d : ℕ) (x : Space) : ℝ := ∑ u ∈ range (nmo (fl i) (fm i)), pc (fl i) (fm i) u * HE (fs i) (fun k => pws i u d k) x
@[fun_prop] theorem FD_t (i d) : Trial (FD i d) := by unfold FD; /-> ⊢ Trial fun x => ∑ u ∈ range (nmo (fl i) (fm i)), pc (fl i) (fm i) u * HE (fs i) (fun k => pws i u d ↑k) x -/ fp
theorem FD_ov (i j d c) : ∫ x, FD i d x * FD j c x = OD i j d c := by
  unfold FD; rw [iss _ _ _ _ fun _ _ => by fp]
  --> ⊢ ∑ i_1 ∈ range (nmo (fl i) (fm i)), pc (fl i) (fm i) i_1 * ∑ j_1 ∈ range (nmo (fl j) (fm j)), pc (fl j) (fm j) j_1 * ∫ (x : Space), HE (fs i) (fun k => pws i i_1 d ↑k) x * HE (fs j) (fun k => pws j j_1 c ↑k) x = OD i j d c
  simp only [HE_ov, OD, mul_sum, Fin.val_zero, Fin.val_one, Fin.val_two]; sring
theorem FN_FD {i} (h : Ok i) : FN i = FD i 3 := by
  ext x; have k (u) (k : Fin 3) : pws i u 3 k = pw (fl i) (fm i) u k := by simp [pws, k.2.ne]
  --> x : Space  ⊢ FN i x = FD i 3 x
  simp only [FN, fn, pr_herm h.1 h.2, FD, HE, k, mul_sum, hco]; rw [sum_comm]; simp only [fa, fl, fk]; sring
theorem Sop_FN {i} (h : Ok i) (x) : Sop (FN i) x = ∑ d ∈ range 4, scf d * FD i d x := by
  rw [FN_FD h]; unfold FD; rw [Sop_sum _ _ fun _ => HE_c _ _, pull]
  --> ⊢ ∑ i_1 ∈ range (nmo (fl i) (fm i)), pc (fl i) (fm i) i_1 * Sop (HE (fs i) fun k => pws i i_1 3 ↑k) x = ∑ j ∈ range (nmo (fl i) (fm i)), pc (fl i) (fm i) j * ∑ i_1 ∈ range 4, scf i_1 * HE (fs i) (fun k => pws i j i_1 ↑k) x
  congr! 2 with u
  --> u : ℕ;  a✝ : u ∈ range (nmo (fl i) (fm i))
  --> ⊢ Sop (HE (fs i) fun k => pws i u 3 ↑k) x = ∑ i_1 ∈ range 4, scf i_1 * HE (fs i) (fun k => pws i u i_1 ↑k) x
  have k (d : Fin 3) : (fun k : Fin 3 => pws i u 3 k) + Pi.single d 1 + Pi.single d 1 = fun k : Fin 3 => pws i u d k := by
    ext k; /-> k : Fin 3  ⊢ ((fun k => pws i u 3 ↑k) + Pi.single d 1 + Pi.single d 1) k = pws i u ↑d ↑k -/ fin_cases d <;> fin_cases k <;> simp [pws]
  simp only [Sop, lap, HE_d, k]; simp [Fin.sum_univ_three, sum_range_succ, scf]; /-> ⊢ (-HE (fs i) (fun k => pws i u 2 ↑k) x + (-HE (fs i) (fun k => pws i u 1 ↑k) x + -HE (fs i) (fun k => pws i u 0 ↑k) x)) / 2 = -1 / 2 * HE (fs i) (fun k => pws i u 0 ↑k) x + -1 / 2 * HE (fs i) (fun k => pws i u 1 ↑k) x + -1 / 2 * HE (fs i) (fun k => pws i u 2 ↑k) x -/ ring
theorem GGo_eq {i j} (hi : Ok i) (hj : Ok j) : GGo i j = SF (FN i) (FN j) := by
  have k {i j} (hi : Ok i) (hj : Ok j) (h : j ≤ i) : G0 i j = SF (FN i) (FN j) := by
    rw [G0, if_pos h, show SF (FN i) (FN j) = ∫ x, Sop (FN i) x * FN j x from SF_eq hi.2 _ _ (FN_t j), FN_FD hj]
    --> ⊢ ∑ d ∈ range 4, scf d * OD i j d 3 = ∫ (x : Space), Sop (FN i) x * FD j 3 x
    simp only [Sop_FN hi, sum_mul, mul_assoc]; rw [isum _ _ fun _ _ => by fp]; /-> ⊢ ∑ d ∈ range 4, scf d * OD i j d 3 = ∑ i_1 ∈ range 4, scf i_1 * ∫ (x : Space), FD i i_1 x * FD j 3 x -/ simp only [FD_ov]
  unfold GGo; split_ifs with h
  --> h : j ≤ i  ⊢ G0 i j = SF (FN i) (FN j)
  exacts [k hi hj h, (k hj hi (by omega)).trans form₁_comm]
theorem HHo_eq {i j} (hi : Ok i) (hj : Ok j) : HHo i j = ∫ x, Sop (FN i) x * Sop (FN j) x := by
  have k {i j} (hi : Ok i) (hj : Ok j) (h : j ≤ i) : H0 i j = ∫ x, Sop (FN i) x * Sop (FN j) x := by
    simp only [H0, if_pos h, Sop_FN hi, Sop_FN hj]; rw [iss _ _ _ _ fun _ _ => by fp]; /-> ⊢ ∑ d ∈ range 4, scf d * ∑ c ∈ range 4, scf c * OD i j d c = ∑ i_1 ∈ range 4, scf i_1 * ∑ j_1 ∈ range 4, scf j_1 * ∫ (x : Space), FD i i_1 x * FD j j_1 x -/ simp only [FD_ov]
  unfold HHo; split_ifs with h
  --> h : j ≤ i  ⊢ H0 i j = ∫ (x : Space), Sop (FN i) x * Sop (FN j) x
  exacts [k hi hj h, (k hj hi (by omega)).trans (by simp only [mul_comm])]
theorem tri {a b c : ℝ} (h : 0 < a+b+c) (A B C : ℕ) (l m : Fin 3 → ℕ) :
    ∫ x, exp (-c*‖x - ctr C‖^2) * (gto a (ctr A) l x * gto b (ctr B) m x) = S3 a b c A B C *
      ∏ k : Fin 3, qm_expansion (l k) (m k) 0 (1/(a+b+c)/2) ((b*(nX B k - nX A k) + c*(nX C k - nX A k)) * (1/(a+b+c))) ((a*(nX A k - nX B k) + c*(nX C k - nX B k)) * (1/(a+b+c))) := by
  have e (x) : exp (-c*‖x - ctr C‖^2) = gto c (ctr C) 0 x := by simp [gto]
  simp only [e, gto_triple h, qm_triple]
  rw [prod_mul_distrib, prod_mul_distrib, ← exp_sum]
  congr 1
  --> ⊢ rexp (∑ x, -(a * b * ((ctr A).ofLp x - (ctr B).ofLp x) ^ 2 + a * c * ((ctr A).ofLp x - (ctr C).ofLp x) ^ 2 + b * c * ((ctr B).ofLp x - (ctr C).ofLp x) ^ 2) / (a + b + c)) * ∏ x, √(π / (a + b + c)) = S3 a b c A B C
  · rw [S3, mul_comm]; congr 1; simp; congr 1; simp [dd, s3, Fin.sum_univ_three]; ring
  --> ⊢ ∏ x, ∑ x_1 ∈ range (0 x + 1), ↑((0 x).choose x_1) * ((ctr B).ofLp x - (ctr C).ofLp x) ^ (0 x - x_1) * qm_expansion (l x) (m x + x_1) 0 (1 / (2 * (a + b + c))) ((a * (ctr A).ofLp x + b * (ctr B).ofLp x + c * (ctr C).ofLp x) / (a + b + c) - (ctr A).ofLp x) ((a * (ctr A).ofLp x + b * (ctr B).ofLp x + c * (ctr C).ofLp x) / (a + b + c) - (ctr B).ofLp x) = …
  · refine prod_congr rfl fun k _ => ?_
    --> k : Fin 3;  x✝ : k ∈ univ
    --> ⊢ ∑ x ∈ range (0 k + 1), ↑((0 k).choose x) * ((ctr B).ofLp k - (ctr C).ofLp k) ^ (0 k - x) * qm_expansion (l k) (m k + x) 0 (1 / (2 * (a + b + c))) ((a * (ctr A).ofLp k + b * (ctr B).ofLp k + c * (ctr C).ofLp k) / (a + b + c) - (ctr A).ofLp k) ((a * (ctr A).ofLp k + b * (ctr B).ofLp k + c * (ctr C).ofLp k) / (a + b + c) - (ctr B).ofLp k) = …
    simp; /-> ⊢ qm_expansion (l k) (m k) 0 ((a + b + c)⁻¹ * 2⁻¹) ((a * nX A ↑k + b * nX B ↑k + c * nX C ↑k) / (a + b + c) - nX A ↑k) ((a * nX A ↑k + b * nX B ↑k + c * nX C ↑k) / (a + b + c) - nX B ↑k) = qm_expansion (l k) (m k) 0 ((a + b + c)⁻¹ / 2) (… * (a + b + c)⁻¹) (… * (a + b + c)⁻¹) -/ congr 1 <;> field_simp <;> ring
theorem ex00 (h u v) : qm_expansion 0 0 0 h u v = 1 := by rw [qm_expansion]; simp
theorem ex2_eq (i n h u v) : ex2 i n h u v = qm_expansion i n 0 h u v := by
  unfold ex2; split_ifs with a a a
  any_goals rfl
  --> a : i = 1 ∧ n = 1  ⊢ u * v + h = qm_expansion i n 0 h u v
  all_goals obtain ⟨rfl, rfl⟩ := a; simp [Gaussian.expansion_left, Gaussian.expansion_right, Gaussian.raise, Gaussian.expansion_eq_zero, ex00]
theorem ex1_eq (i n h A B C k e f j) : ex1 i n h A B C k e f j = qm_expansion i n 0 (h/2) ((ad A B k f + bd A C k j)*h) ((ad B A k e + bd B C k j)*h) := by
  unfold ex1; rw [ex2_eq]; simp only [Nat.add_eq_zero_iff]; split_ifs with a a a
  any_goals rfl
  --> a : i = 0 ∧ n = 0
  --> ⊢ 1 = qm_expansion i n 0 (h / 2) ((ad A B k f + bd A C k j) * h) ((ad B A k e + bd B C k j) * h)
  all_goals obtain ⟨rfl, rfl⟩ := a; simp [Gaussian.expansion_left, Gaussian.expansion_right, Gaussian.raise, Gaussian.expansion_eq_zero, ex00]
def UB (C : ℕ) (f g : Space → ℝ) : ℝ := ∫ x, pot C (Uc (ty C)) x * (f x * g x)
theorem ipot (C c) {f : Space → ℝ} (hf : Trial f) : ∫ x, pot C c x * f x = ∑ j ∈ range NB, c j * ∫ x, exp (-be (ty C) j * ‖x - ctr C‖^2) * f x := by
  simp only [pot, GB, sum_mul, mul_assoc]; /-> ⊢ ∫ (x : Space), ∑ x_1 ∈ range NB, c x_1 * (rexp (-be (ty C) x_1 * ‖x - ctr C‖ ^ 2) * f x) = … -/ exact isum _ _ fun j _ => by have := be_nn (ty C) j; /-> j : ℕ;  x✝ : j ∈ range NB;  this : 0 ≤ be (ty C) j  ⊢ Integrable (fun x => rexp (-be (ty C) j * ‖x - ctr C‖ ^ 2) * f x) volume -/ fp
theorem UF_eq {i j} (hi : Ok i) (hj : Ok j) (C) : UF C i j = UB C (FN i) (FN j) := by
  simp only [UF, gz, UB, FN, fn]; rw [ivss _ _ _ _ fun _ _ => by fp]
  --> ⊢ ∑ x ∈ range NA, fc i x * ∑ x_1 ∈ range NA, fc j x_1 * U3 C (fa i) (fl i) (fm i) x (fa j) (fl j) (fm j) x_1 = ∑ i_1 ∈ range NA, rc (ty (fa i)) (fl i) (fk i) i_1 * ∑ j_1 ∈ range NA, rc (ty (fa j)) (fl j) (fk j) j_1 * ∫ (x : Space), pot C (Uc (ty C)) x * (pr (fa i) (fl i) (fm i) i_1 x * pr (fa j) (fl j) (fm j) j_1 x)
  refine sum_congr rfl fun e _ => congrArg _ (sum_congr rfl fun f _ => congrArg _ ?_)
  --> e : ℕ;  x✝¹ : e ∈ range NA;  f : ℕ;  x✝ : f ∈ range NA
  --> ⊢ U3 C (fa i) (fl i) (fm i) e (fa j) (fl j) (fm j) f = ∫ (x : Space), pot C (Uc (ty C)) x * (pr (fa i) (fl i) (fm i) e x * pr (fa j) (fl j) (fm j) f x)
  rw [ipot _ _ (by fp)]; refine sum_congr rfl fun n _ => ?_
  --> n : ℕ;  x✝ : n ∈ range NB  ⊢ (long)
  split_ifs with h; /-> h : Uc (ty C) n = 0  ⊢ 0 = Uc (ty C) n * ∫ (x : Space), rexp (-be (ty C) n * ‖x - ctr C‖ ^ 2) * … -/ simp [h]
  --> h : ¬Uc (ty C) n = 0  ⊢ (long)
  have := al_pos (ty (fa i)) e; have := al_pos (ty (fa j)) f; have := be_nn (ty C) n
  --> this✝¹ : 0 < al (ty (fa i)) e;  this✝ : 0 < al (ty (fa j)) f;  this : 0 ≤ be (ty C) n  ⊢ (long)
  simp only [pr_gto hi.1 hi.2, pr_gto hj.1 hj.2]; rw [ivss _ _ _ _ fun _ _ => by fp]
  have x (a b c d : ℝ) : (-a-b)*(1/c) = -(a+b)/c := by ring
  simp only [tri (by positivity : 0 < al (ty (fa i)) e + al (ty (fa j)) f + be (ty C) n), ex1_eq, Fin.prod_univ_three, qi, qw, ad, bd, S3, x _ _ _ 0, mul_sum, Fin.val_zero, Fin.val_one, Fin.val_two]
  sring
theorem potB (H : Atom.Facts) (A x) : pot A (Bc (ty A)) x = ∑ e ∈ range NA, Bc (ty A) e * exp (-al (ty A) e * ‖x - ctr A‖^2) := by
  obtain ⟨a, ⟨b, c⟩, -⟩ := H.1
  --> a : 30 < NB;  b : NB ≤ NA;  c : ∀ t < 3, ∀ e < NA, rc t 0 (nx t 0) e = 0 ∨ e < 30
  have z (j) (h : j < NA) (g : 30 ≤ j) : Bc (ty A) j = 0 := by simp [Bc, (c _ (ty_lt A) j h).resolve_right (by omega)]
  rw [pot, GB, sum_subset (range_subset_range.2 b) fun j hj h => by rw [z j (mr hj) (by simp at h; omega), zero_mul]]
  --> ⊢ ∑ x_1 ∈ range NA, Bc (ty A) x_1 * rexp (-be (ty A) x_1 * ‖x - ctr A‖ ^ 2) = …
  refine sum_congr rfl fun e he => ?_
  --> e : ℕ;  he : e ∈ range NA
  --> ⊢ Bc (ty A) e * rexp (-be (ty A) e * ‖x - ctr A‖ ^ 2) = Bc (ty A) e * rexp (-al (ty A) e * ‖x - ctr A‖ ^ 2)
  rw [be]; split_ifs with h; simp [z e (mr he) h.ge]; /-> h : ¬e = 30  ⊢ Bc (ty A) e * rexp (-al (ty A) e * ‖x - ctr A‖ ^ 2) = Bc (ty A) e * rexp (-al (ty A) e * ‖x - ctr A‖ ^ 2) -/ rfl
theorem potB_fn (H : Atom.Facts) (A) : pot A (Bc (ty A)) = fn A 0 0 (rc (ty A) 0 (nx (ty A) 0)) := by
  ext x; rw [potB H]; refine sum_congr rfl fun e he => ?_
  --> x : Space;  e : ℕ;  he : e ∈ range NA
  --> ⊢ Bc (ty A) e * rexp (-al (ty A) e * ‖x - ctr A‖ ^ 2) = rc (ty A) 0 (nx (ty A) 0) e * pr A 0 0 e x
  rw [Bc, if_pos (mr he), pr, YY_eq (by omega) (by omega)]; simp [nmo, pw]; /-> ⊢ pc 0 0 0 * rc (ty A) 0 (nx (ty A) 0) e * rexp (-(al (ty A) e * ‖x - ctr A‖ ^ 2)) = rc (ty A) 0 (nx (ty A) 0) e * (pc 0 0 0 * rexp (-(al (ty A) e * ‖x - ctr A‖ ^ 2))) -/ ring
theorem UUB_eq (H : Atom.Facts) (A B C) : UUB A B C = ∫ x, pot A (Bc (ty A)) x * (pot B (Uc (ty B)) x * pot C (Uc (ty C)) x) := by
  simp only [UUB, gz, potB H, sum_mul, mul_assoc]
  --> ⊢ ∑ x ∈ range NA, Bc (ty A) x * ∑ x_1 ∈ range NB, Uc (ty B) x_1 * ∑ x_2 ∈ range NB, Uc (ty C) x_2 * S3 (al (ty A) x) (be (ty B) x_1) (be (ty C) x_2) A B C = ∫ (x : Space), ∑ x_1 ∈ range NA, Bc (ty A) x_1 * (rexp (-al (ty A) x_1 * ‖x - ctr A‖ ^ 2) * …)
  rw [isum _ _ fun e _ => by have := al_pos (ty A) e; /-> e : ℕ;  x✝ : e ∈ range NA;  this : 0 < al (ty A) e  ⊢ Integrable (fun x => rexp (-al (ty A) e * ‖x - ctr A‖ ^ 2) * …) volume -/ fp]
  --> ⊢ … = ∑ i ∈ range NA, Bc (ty A) i * ∫ (x : Space), rexp (-al (ty A) i * ‖x - ctr A‖ ^ 2) * …
  congr! 2 with e; have := al_pos (ty A) e
  --> e : ℕ;  a✝ : e ∈ range NA;  this : 0 < al (ty A) e
  --> ⊢ ∑ x ∈ range NB, Uc (ty B) x * ∑ x_1 ∈ range NB, Uc (ty C) x_1 * S3 (al (ty A) e) (be (ty B) x) (be (ty C) x_1) A B C = ∫ (x : Space), rexp (-al (ty A) e * ‖x - ctr A‖ ^ 2) * …
  simp only [pot, GB]
  --> ⊢ … = ∫ (x : Space), … * ((∑ j ∈ range NB, Uc (ty B) j * rexp (-be (ty B) j * ‖x - ctr B‖ ^ 2)) * ∑ j ∈ range NB, Uc (ty C) j * rexp (-be (ty C) j * ‖x - ctr C‖ ^ 2))
  rw [ivss _ _ _ _ fun f j => by have := be_nn (ty B) f; have := be_nn (ty C) j; /-> f j : ℕ;  this✝ : 0 ≤ be (ty B) f;  this : 0 ≤ be (ty C) j  ⊢ Integrable (fun x => … * (rexp (-be (ty B) f * ‖x - ctr B‖ ^ 2) * …)) volume -/ fp]
  --> ⊢ … = ∑ i ∈ range NB, Uc (ty B) i * ∑ j ∈ range NB, Uc (ty C) j * ∫ (x : Space), … * (rexp (-be (ty B) i * ‖x - ctr B‖ ^ 2) * …)
  congr! 4 with f _ j; have := be_nn (ty B) f; have := be_nn (ty C) j
  --> f : ℕ;  a✝¹ : f ∈ range NB;  j : ℕ;  a✝ : j ∈ range NB;  this✝ : 0 ≤ be (ty B) f
  --> this : 0 ≤ be (ty C) j
  --> ⊢ S3 (al (ty A) e) (be (ty B) f) (be (ty C) j) A B C = ∫ (x : Space), … * (rexp (-be (ty B) f * ‖x - ctr B‖ ^ 2) * …)
  have := tri (by positivity : 0 < al (ty A) e + be (ty B) f + be (ty C) j) A B C 0 0
  simp only [gto, Pi.zero_apply, pow_zero, ex00, prod_const_one, mul_one, one_mul] at this
  --> this : ∫ (x : Space), rexp (-be (ty C) j * ‖x - ctr C‖ ^ 2) * (rexp (-al (ty A) e * ‖x - ctr A‖ ^ 2) * rexp (-be (ty B) f * ‖x - ctr B‖ ^ 2)) = S3 (al (ty A) e) (be (ty B) f) (be (ty C) j) A B C
  rw [← this]; congr 1; ext; /-> x✝ : Space  ⊢ rexp (-be (ty C) j * ‖x✝ - ctr C‖ ^ 2) * (rexp (-al (ty A) e * ‖x✝ - ctr A‖ ^ 2) * rexp (-be (ty B) f * ‖x✝ - ctr B‖ ^ 2)) = rexp (-al (ty A) e * ‖x✝ - ctr A‖ ^ 2) * (rexp (-be (ty B) f * ‖x✝ - ctr B‖ ^ 2) * rexp (-be (ty C) j * ‖x✝ - ctr C‖ ^ 2)) -/ ring
end PP
end
end

-- Module Fast
section
noncomputable section
open QM Finset Real Numerics
namespace PP
theorem R2f_eq (s z n) : R2f s z n = R2 s z n := by
  unfold R2f; split_ifs with h
  --> h : z ≤ s + 15 ∧ n ≤ sl s + min (sl z + 4) 7  ⊢ R2t s z n = R2 s z n
  · rw [R2t, if_pos h]; /-> ⊢ (∑ f ∈ range NA, if hco z f = 0 then 0 else hco z f * if n ≤ sl s + 7 then R1t s (sa z) n f else R1 s n (sa z) f) = R2 s z n -/ simp only [R1t, if_pos (by omega : n ≤ sl s + 7), R2]
  --> h : ¬(z ≤ s + 15 ∧ n ≤ sl s + min (sl z + 4) 7)  ⊢ R2 s z n = R2 s z n
  · rfl
theorem pw_sum : ∀ l < 6, ∀ m < 11, ∀ u < 6, pw l m u 0 + pw l m u 1 + pw l m u 2 ≤ l ∧ nmo l m ≤ 6 := by decide +kernel
theorem pw_le {l m u} (hl : l < 6) (hm : m < 2*l+1) (hu : u ∈ range (nmo l m)) : pw l m u 0 + pw l m u 1 + pw l m u 2 ≤ l :=
  (pw_sum l hl m (by omega) u ((mr hu).trans_le (pw_sum l hl m (by omega) 0 (by omega)).2)).1
theorem OV_n (s z) {t u v L} (h : t+u+v < L) : OV s z t u v = ∑ n ∈ range L, R2 s z n * OVn (sa s) (sa z) t u v n := by
  have g (A B k t n) (x : ℝ) : (if 2*n < t then 0 else gco A B k t n * x) = gco A B k t n * x := by
    split_ifs with h; simp [gco, HermiteGaussian.coefficient_eq_zero (.inr h)]; rfl
  simp only [OV, OVn, g, pull (range L) (range (_+1))]
  --> ⊢ ∑ x ∈ range (t + 1), gco (sa s) (sa z) 0 t x * ∑ x_1 ∈ range (u + 1), gco (sa s) (sa z) 1 u x_1 * ∑ x_2 ∈ range (v + 1), gco (sa s) (sa z) 2 v x_2 * R2 s z (x + x_1 + x_2) = ∑ x ∈ range (t + 1), gco (sa s) (sa z) 0 t x * ∑ j ∈ range (u + 1), gco (sa s) (sa z) 1 u j * ∑ i ∈ range L, R2 s z i * if x + j ≤ i ∧ i ≤ x + j + v then gco (sa s) (sa z) 2 v (i - (x + j)) else 0
  refine sum_congr rfl fun a ha => congrArg _ (sum_congr rfl fun b hb => congrArg _ ?_)
  --> a : ℕ;  ha : a ∈ range (t + 1);  b : ℕ;  hb : b ∈ range (u + 1)
  --> ⊢ ∑ x ∈ range (v + 1), gco (sa s) (sa z) 2 v x * R2 s z (a + b + x) = ∑ i ∈ range L, R2 s z i * if a + b ≤ i ∧ i ≤ a + b + v then gco (sa s) (sa z) 2 v (i - (a + b)) else 0
  have := mr ha; have := mr hb
  --> this✝ : a < t + 1;  this : b < u + 1
  simp only [mul_ite, mul_zero]; rw [← sum_filter]
  --> ⊢ … = ∑ a_1 ∈ range L with a + b ≤ a_1 ∧ a_1 ≤ a + b + v, R2 s z a_1 * gco (sa s) (sa z) 2 v (a_1 - (a + b))
  apply sum_nbij' (fun c => a+b+c) (fun n => n-(a+b)) <;> simp [mul_comm] <;> omega
theorem OD_n {i j} (hi : Ok i) (hj : Ok j) (d c) {L} (h : fl i + fl j + (if c = 3 then 2 else 4) < L) : OD i j d c = ∑ n ∈ range L, R2 (fs i) (fs j) n * ODn i j d c n := by
  simp only [OD, ODn, ← mul_assoc (pc _ _ _)]; simp only [pull (range L) (range (nmo _ _))]
  refine sum_congr rfl fun u hu => congrArg _ (sum_congr rfl fun v hv => congrArg _ (OV_n _ _ ?_))
  --> u : ℕ;  hu : u ∈ range (nmo (fl i) (fm i));  v : ℕ;  hv : v ∈ range (nmo (fl j) (fm j))
  --> ⊢ pws i u d 0 + pws j v c 0 + (pws i u d 1 + pws j v c 1) + (pws i u d 2 + pws j v c 2) < L
  have := pw_le hi.1 hi.2 hu; have := pw_le hj.1 hj.2 hv
  --> this✝ : pw (fl i) (fm i) u 0 + pw (fl i) (fm i) u 1 + pw (fl i) (fm i) u 2 ≤ fl i
  --> this : pw (fl j) (fm j) v 0 + pw (fl j) (fm j) v 1 + pw (fl j) (fm j) v 2 ≤ fl j
  simp only [pws]; /-> ⊢ (pw (fl i) (fm i) u 0 + if 0 = d then 2 else 0) + (pw (fl j) (fm j) v 0 + if 0 = c then 2 else 0) + ((pw (fl i) (fm i) u 1 + if 1 = d then 2 else 0) + (pw (fl j) (fm j) v 1 + if 1 = c then 2 else 0)) + ((pw (fl i) (fm i) u 2 + if 2 = d then 2 else 0) + (pw (fl j) (fm j) v 2 + if 2 = c then 2 else 0)) < L -/ split_ifs at h ⊢ <;> omega
theorem GG_eq {i j} (hi : Ok i) (hj : Ok j) : GG i j = SF (FN i) (FN j) := by
  have k {i j} (hi : Ok i) (hj : Ok j) : G1 i j = G0 i j := by
    unfold G1; split_ifs with h g
    --> h : j ≤ i
    --> g : chn j ≤ chn i ∧ fa (rep (chn i)) = fa i ∧ fl (rep (chn i)) = fl i ∧ fm (rep (chn i)) = fm i ∧ fa (rep (chn j)) = fa j ∧ fl (rep (chn j)) = fl j ∧ fm (rep (chn j)) = fm j
    --> ⊢ ∑ n ∈ range (fl i + fl j + 3), AG (chn i) (chn j) n * R2f (fs i) (fs j) n = G0 i j
    · obtain ⟨a, b, c, d, e, f, g⟩ := g
      --> a : chn j ≤ chn i;  b : fa (rep (chn i)) = fa i;  c : fl (rep (chn i)) = fl i
      --> d : fm (rep (chn i)) = fm i;  e : fa (rep (chn j)) = fa j;  f : fl (rep (chn j)) = fl j
      --> g : fm (rep (chn j)) = fm j
      simp only [G0, if_pos h, fun d => OD_n hi hj d 3 (L := fl i + fl j + 3) (by simp)]; rw [pull]
      --> ⊢ … = ∑ j_1 ∈ range (fl i + fl j + 3), R2 (fs i) (fs j) j_1 * ∑ i_1 ∈ range 4, scf i_1 * ODn i j i_1 3 j_1
      refine sum_congr rfl fun n hn => ?_
      --> n : ℕ;  hn : n ∈ range (fl i + fl j + 3)
      --> ⊢ AG (chn i) (chn j) n * R2f (fs i) (fs j) n = R2 (fs i) (fs j) n * ∑ i_1 ∈ range 4, scf i_1 * ODn i j i_1 3 n
      rw [AG, if_pos ⟨a, by rw [c, f]; exact mr hn⟩, R2f_eq, mul_comm]; /-> ⊢ R2 (fs i) (fs j) n * ∑ d ∈ range 4, scf d * ODn (rep (chn i)) (rep (chn j)) d 3 n = … -/ simp only [ODn, pws, b, c, d, e, f, g]
    --> h : j ≤ i
    --> g : ¬(chn j ≤ chn i ∧ fa (rep (chn i)) = fa i ∧ fl (rep (chn i)) = fl i ∧ fm (rep (chn i)) = fm i ∧ fa (rep (chn j)) = fa j ∧ fl (rep (chn j)) = fl j ∧ fm (rep (chn j)) = fm j)
    --> ⊢ G0 i j = G0 i j
    · rfl
    --> h : ¬j ≤ i  ⊢ 0 = G0 i j
    · rw [G0, if_neg h]
  rw [← GGo_eq hi hj, GG, GGo, k hi hj, k hj hi]
theorem HH_eq {i j} (hi : Ok i) (hj : Ok j) : HH i j = ∫ x, Sop (FN i) x * Sop (FN j) x := by
  have k {i j} (hi : Ok i) (hj : Ok j) : H1 i j = H0 i j := by
    unfold H1; split_ifs with h g
    --> h : j ≤ i
    --> g : chn j ≤ chn i ∧ fa (rep (chn i)) = fa i ∧ fl (rep (chn i)) = fl i ∧ fm (rep (chn i)) = fm i ∧ fa (rep (chn j)) = fa j ∧ fl (rep (chn j)) = fl j ∧ fm (rep (chn j)) = fm j
    --> ⊢ ∑ n ∈ range (fl i + fl j + 5), AH (chn i) (chn j) n * R2f (fs i) (fs j) n = H0 i j
    · obtain ⟨a, b, c, d, e, f, g⟩ := g
      --> a : chn j ≤ chn i;  b : fa (rep (chn i)) = fa i;  c : fl (rep (chn i)) = fl i
      --> d : fm (rep (chn i)) = fm i;  e : fa (rep (chn j)) = fa j;  f : fl (rep (chn j)) = fl j
      --> g : fm (rep (chn j)) = fm j
      simp only [H0, if_pos h, fun d c => OD_n hi hj d c (L := fl i + fl j + 5) (by split_ifs <;> omega), pull (range 4) (range (fl i + fl j + 5))]
      --> ⊢ … = ∑ j_1 ∈ range (fl i + fl j + 5), R2 (fs i) (fs j) j_1 * ∑ i_1 ∈ range 4, scf i_1 * ∑ i_2 ∈ range 4, scf i_2 * ODn i j i_1 i_2 j_1
      refine sum_congr rfl fun n hn => ?_
      --> n : ℕ;  hn : n ∈ range (fl i + fl j + 5)
      --> ⊢ … = R2 (fs i) (fs j) n * ∑ i_1 ∈ range 4, scf i_1 * ∑ i_2 ∈ range 4, scf i_2 * ODn i j i_1 i_2 n
      rw [AH, if_pos ⟨a, by rw [c, f]; exact mr hn⟩, R2f_eq, mul_comm]; /-> ⊢ R2 (fs i) (fs j) n * ∑ d ∈ range 4, scf d * ∑ c ∈ range 4, scf c * ODn (rep (chn i)) (rep (chn j)) d c n = … -/ simp only [ODn, pws, b, c, d, e, f, g]
    --> h : j ≤ i
    --> g : ¬(chn j ≤ chn i ∧ fa (rep (chn i)) = fa i ∧ fl (rep (chn i)) = fl i ∧ fm (rep (chn i)) = fm i ∧ fa (rep (chn j)) = fa j ∧ fl (rep (chn j)) = fl j ∧ fm (rep (chn j)) = fm j)
    --> ⊢ H0 i j = H0 i j
    · rfl
    --> h : ¬j ≤ i  ⊢ 0 = H0 i j
    · rw [H0, if_neg h]
  rw [← HHo_eq hi hj, HH, HHo, k hi hj, k hj hi]
theorem exL {i n : ℕ} (hi : i < 3) (hn : n ≤ 3) (h u v) : qm_expansion (i+1) n 0 h u v = u * qm_expansion i n 0 h u v + h * (i * qm_expansion (i-1) n 0 h u v + n * qm_expansion i (n-1) 0 h u v) := by
  interval_cases i <;> interval_cases n <;> simp [Gaussian.expansion_left, Gaussian.expansion_right, Gaussian.raise, Gaussian.expansion_eq_zero, ex00] <;> ring
theorem exR {n : ℕ} (hn : n < 3) (h u v) : qm_expansion 0 (n+1) 0 h u v = v * qm_expansion 0 n 0 h u v + h * (n * qm_expansion 0 (n-1) 0 h u v) := by
  interval_cases n <;> simp [Gaussian.expansion_right, Gaussian.raise, Gaussian.expansion_eq_zero, ex00] <;> ring
section
variable (C A e B f : ℕ)
def wq (j : ℕ) := qw (ty A) e (ty B) f (ty C) j * exp ((-(al (ty A) e * al (ty B) f * dd A B) - be (ty C) j * (al (ty A) e * dd A C + al (ty B) f * dd B C)) * qi (ty A) e (ty B) f (ty C) j)
def EE1 (j d i n : ℕ) := ex1 i n (qi (ty A) e (ty B) f (ty C) j) A B C d e f j
theorem EE1_eq (j d i n) : EE1 C A e B f j d i n = qm_expansion i n 0 (qi (ty A) e (ty B) f (ty C) j/2)
    (dX A C d + (ad C A d e + ad C B d f) * qi (ty A) e (ty B) f (ty C) j) (dX B C d + (ad C A d e + ad C B d f) * qi (ty A) e (ty B) f (ty C) j) := by
  have := al_pos (ty A) e; have := al_pos (ty B) f; have := be_nn (ty C) j
  --> this✝¹ : 0 < al (ty A) e;  this✝ : 0 < al (ty B) f;  this : 0 ≤ be (ty C) j
  rw [EE1, ex1_eq]; /-> ⊢ qm_expansion i n 0 (qi (ty A) e (ty B) f (ty C) j / 2) ((ad A B d f + bd A C d j) * qi (ty A) e (ty B) f (ty C) j) ((ad B A d e + bd B C d j) * qi (ty A) e (ty B) f (ty C) j) = … -/ congr 1 <;> simp only [dX, ad, bd, qi] <;> field_simp <;> ring
theorem qwz (j) (x y : ℝ) : (if Uc (ty C) j = 0 then 0 else qw (ty A) e (ty B) f (ty C) j * x * y) = qw (ty A) e (ty B) f (ty C) j * x * y := by
  split_ifs with h <;> simp [qw, h]
theorem OS_eq (g) : ∀ d i n p q r s k, i+p+r ≤ 3 → n+q+s ≤ 3 → i+n+p+q+r+s + min 2 (min 1 (p+q) + 2*(r+s)) ≤ g → OS g C A e B f d i n p q r s k =
    ∑ j ∈ range NB, wq C A e B f j * qi (ty A) e (ty B) f (ty C) j^k * (EE1 C A e B f j d i n * EE1 C A e B f j (d+1) p q * EE1 C A e B f j (d+2) r s) := by
  have z (j d) : EE1 C A e B f j d 0 0 = 1 := by rw [EE1_eq, ex00]
  induction g using Nat.strong_induction_on with | _ g ih =>
  --> ih : ∀ m < g, ∀ (d i n p q r s k : ℕ), i + p + r ≤ 3 → n + q + s ≤ 3 → i + n + p + q + r + s + min 2 (min 1 (p + q) + 2 * (r + s)) ≤ m → OS m C A e B f d i n p q r s k = ∑ j ∈ range NB, wq C A e B f j * qi (ty A) e (ty B) f (ty C) j ^ k * (EE1 C A e B f j d i n * EE1 C A e B f j (d + 1) p q * EE1 C A e B f j (d + 2) r s)
  intro d i n p q r s k h1 h2 h3
  --> d i n p q r s k : ℕ;  h1 : i + p + r ≤ 3;  h2 : n + q + s ≤ 3
  --> h3 : i + n + p + q + r + s + min 2 (min 1 (p + q) + 2 * (r + s)) ≤ g
  rw [OS]
  by_cases a : i+n+p+q+r+s = 0
  --> a : i + n + p + q + r + s = 0  ⊢ (long)
  · rw [if_pos a]; obtain ⟨rfl, rfl, rfl, rfl, rfl, rfl⟩ : i = 0 ∧ n = 0 ∧ p = 0 ∧ q = 0 ∧ r = 0 ∧ s = 0 := by omega
    --> ⊢ Mf C A e B f k = ∑ j ∈ range NB, … * (EE1 C A e B f j d 0 0 * EE1 C A e B f j (d + 1) 0 0 * EE1 C A e B f j (d + 2) 0 0)
    have : Mf C A e B f k = Mo C A e B f k := by
      simp only [Mf]; split_ifs with h
      --> h : (stA (sti B f) ≤ stA (sti A e) ∧ k ≤ stL (sti A e) + stL (sti B f)) ∧ stA (sti A e) = A ∧ stE (sti A e) = e ∧ stA (sti B f) = B ∧ stE (sti B f) = f
      --> ⊢ MT (sti A e) (sti B f) C k = Mo C A e B f k
      · obtain ⟨h, a, b, c, d⟩ := h; /-> h : stA (sti B f) ≤ stA (sti A e) ∧ k ≤ stL (sti A e) + stL (sti B f);  a : stA (sti A e) = A;  b : stE (sti A e) = e;  c : stA (sti B f) = B;  d : stE (sti B f) = f -/ rw [MT, if_pos h, a, b, c, d]
      --> h : ¬((stA (sti B f) ≤ stA (sti A e) ∧ k ≤ stL (sti A e) + stL (sti B f)) ∧ stA (sti A e) = A ∧ stE (sti A e) = e ∧ stA (sti B f) = B ∧ stE (sti B f) = f)
      --> ⊢ Mo C A e B f k = Mo C A e B f k
      · rfl
    simp only [this, Mo, qwz, z, mul_one, wq]
  --> a : ¬i + n + p + q + r + s = 0  ⊢ (long)
  rw [if_neg a, if_neg (by omega)]
  replace ih := ih (g-1) (by omega)
  --> ih : ∀ (d i n p q r s k : ℕ), i + p + r ≤ 3 → n + q + s ≤ 3 → … ≤ g - 1 → OS (g - 1) C A e B f d i n p q r s k = …
  --> ⊢ (long)
  have y (m : ℕ) (x : ℝ) : (if m+1 = 1 then 0 else (m:ℝ)/2*x) = m/2*x := by cases m <;> simp
  have y' (m : ℕ) (w x : ℝ) : (if m = 0 then w else w + (m:ℝ)/2*x) = w + m/2*x := by cases m <;> simp
  by_cases b : i+n = 0
  --> b : i + n = 0  ⊢ (long)
  · rw [if_pos b, ih _ _ _ _ _ _ _ _ (by omega) (by omega) (by omega)]
    --> ⊢ ∑ j ∈ range NB, … * (EE1 C A e B f j (d + 1) p q * EE1 C A e B f j (d + 1 + 1) r s * EE1 C A e B f j (d + 1 + 2) 0 0) = ∑ j ∈ range NB, wq C A e B f j * qi (ty A) e (ty B) f (ty C) j ^ k * …
    obtain ⟨rfl, rfl⟩ : i = 0 ∧ n = 0 := by omega
    --> ⊢ … = ∑ j ∈ range NB, … * (EE1 C A e B f j d 0 0 * EE1 C A e B f j (d + 1) p q * EE1 C A e B f j (d + 2) r s)
    simp only [z, mul_one, one_mul]
  --> b : ¬i + n = 0  ⊢ (long)
  rw [if_neg b]
  cases i with
  | zero =>
    --> h1 : 0 + p + r ≤ 3;  h3 : 0 + n + p + q + r + s + min 2 (min 1 (p + q) + 2 * (r + s)) ≤ g
    --> a : ¬0 + n + p + q + r + s = 0;  b : ¬0 + n = 0  ⊢ (long)
    obtain ⟨n, rfl⟩ : ∃ m, n = m+1 := ⟨n-1, by omega⟩
    rw [if_pos rfl]; simp only [Nat.add_sub_cancel, y, show n+1-2 = n-1 by omega]
    --> ⊢ dX B C d * OS (g - 1) C A e B f d 0 n p q r s k + (ad C A d e + ad C B d f) * OS (g - 1) C A e B f d 0 n p q r s (k + 1) + ↑n / 2 * OS (g - 1) C A e B f d 0 (n - 1) p q r s (k + 1) = ∑ j ∈ range NB, … * (EE1 C A e B f j d 0 (n + 1) * EE1 C A e B f j (d + 1) p q * EE1 C A e B f j (d + 2) r s)
    iterate 3 rw [ih _ _ _ _ _ _ _ _ (by omega) (by omega) (by omega)]
    simp only [mul_sum, ← sum_add_distrib, EE1_eq _ _ _ _ _ _ d, exR (by omega : n < 3)]; sring
  | succ i =>
    --> h1 : i + 1 + p + r ≤ 3;  h3 : i + 1 + n + p + q + r + s + min 2 (min 1 (p + q) + 2 * (r + s)) ≤ g
    --> a : ¬i + 1 + n + p + q + r + s = 0;  b : ¬i + 1 + n = 0  ⊢ (long)
    rw [if_neg (by omega)]; simp only [Nat.add_sub_cancel, y, y', show i+1-2 = i-1 by omega]
    --> ⊢ dX A C d * OS (g - 1) C A e B f d i n p q r s k + (ad C A d e + ad C B d f) * OS (g - 1) C A e B f d i n p q r s (k + 1) + (↑i / 2 * OS (g - 1) C A e B f d (i - 1) n p q r s (k + 1) + ↑n / 2 * OS (g - 1) C A e B f d i (n - 1) p q r s (k + 1)) = ∑ j ∈ range NB, … * (EE1 C A e B f j d (i + 1) n * EE1 C A e B f j (d + 1) p q * EE1 C A e B f j (d + 2) r s)
    iterate 4 rw [ih _ _ _ _ _ _ _ _ (by omega) (by omega) (by omega)]
    simp only [mul_sum, ← sum_add_distrib, EE1_eq _ _ _ _ _ _ d, exL (by omega : i < 3) (by omega : n ≤ 3)]; sring
end
theorem U3f_eq {l m n o} (hm : m < 2*l+1) (ho : o < 2*n+1) (C A e B f) : U3f C A l m e B n o f = U3 C A l m e B n o f := by
  unfold U3f; split_ifs with h
  --> h : l ≤ 3 ∧ n ≤ 3
  --> ⊢ ∑ u ∈ range (nmo l m), pc l m u * ∑ v ∈ range (nmo n o), pc n o v * OS 9 C A e B f 0 (pw l m u 0) (pw n o v 0) (pw l m u 1) (pw n o v 1) (pw l m u 2) (pw n o v 2) 0 = U3 C A l m e B n o f
  · simp only [U3, qwz]; simp only [pull (range NB) (range (nmo _ _))]
    refine sum_congr rfl fun u hu => congrArg _ (sum_congr rfl fun v hv => congrArg _ ?_)
    --> u : ℕ;  hu : u ∈ range (nmo l m);  v : ℕ;  hv : v ∈ range (nmo n o)  ⊢ (long)
    have := pw_le (by omega) hm hu; have := pw_le (by omega) ho hv
    --> this✝ : pw l m u 0 + pw l m u 1 + pw l m u 2 ≤ l;  this : pw n o v 0 + pw n o v 1 + pw n o v 2 ≤ n
    --> ⊢ (long)
    rw [OS_eq _ _ _ _ _ _ _ _ _ _ _ _ _ _ (by omega) (by omega) (by omega)]; simp only [pow_zero, mul_one, wq, EE1, zero_add]
  --> h : ¬(l ≤ 3 ∧ n ≤ 3)  ⊢ U3 C A l m e B n o f = U3 C A l m e B n o f
  · rfl
theorem fok_sum {i} (h : fok i = 0) (F : ℕ → ℝ) : ∑ e ∈ range NA, fc i e * F e = ∑ a ∈ range (fne i), fc i (fe i a) * F (fe i a) := by
  rw [fok, Nat.add_eq_zero_iff, sum_eq_zero_iff, sum_eq_zero_iff] at h
  --> h : (∀ i_1 ∈ range NA, (if fc i i_1 = 0 ∨ (∑ a ∈ range (fne i), if fe i a = i_1 then 1 else 0) = 1 then 0 else 1) = 0) ∧ ∀ i_1 ∈ range (fne i), (if fe i i_1 < NA then 0 else 1) = 0
  rw [← sum_fiberwise_of_maps_to' (t := range NA) (g := fe i) (s := range (fne i)) (fun a ha => by simpa using h.2 a ha) fun e => fc i e * F e]
  --> ⊢ ∑ e ∈ range NA, fc i e * F e = ∑ j ∈ range NA, ∑ i_1 ∈ range (fne i) with fe i i_1 = j, fc i j * F j
  refine sum_congr rfl fun e he => ?_
  --> e : ℕ;  he : e ∈ range NA  ⊢ fc i e * F e = ∑ i_1 ∈ range (fne i) with fe i i_1 = e, fc i e * F e
  have := h.1 e he; split_ifs at this with g
  --> g : fc i e = 0 ∨ (∑ a ∈ range (fne i), if fe i a = e then 1 else 0) = 1;  this : 0 = 0
  rcases g with g | g
  --> g : fc i e = 0
  · simp [g]
  --> g : (∑ a ∈ range (fne i), if fe i a = e then 1 else 0) = 1
  · rw [sum_const, card_filter, g, one_smul]
theorem UFf_eq {i j} (hi : Ok i) (hj : Ok j) (C) : UFf C i j = UB C (FN i) (FN j) := by
  rw [← UF_eq hi hj, UFf]; split_ifs with h
  --> h : fok i = 0 ∧ fok j = 0
  --> ⊢ ∑ a ∈ range (fne i), fc i (fe i a) * ∑ b ∈ range (fne j), fc j (fe j b) * U3f C (fa i) (fl i) (fm i) (fe i a) (fa j) (fl j) (fm j) (fe j b) = UF C i j
  · simp only [UF, gz, U3f_eq hi.2 hj.2, fok_sum h.2]; /-> ⊢ ∑ x ∈ range (fne i), fc i (fe i x) * ∑ x_1 ∈ range (fne j), fc j (fe j x_1) * U3 C (fa i) (fl i) (fm i) (fe i x) (fa j) (fl j) (fm j) (fe j x_1) = ∑ x ∈ range NA, fc i x * ∑ a ∈ range (fne j), fc j (fe j a) * U3 C (fa i) (fl i) (fm i) x (fa j) (fl j) (fm j) (fe j a) -/ rw [fok_sum h.1]
  --> h : ¬(fok i = 0 ∧ fok j = 0)  ⊢ UF C i j = UF C i j
  · rfl
end PP
end
end

-- Module Part
def Part.Facts : Prop :=
  (((0 : ℝ) < (Numerics.«cb»)) ∧ (((0 : ℝ) < (Numerics.«xc» (0 : ℕ))) ∧ (∀ «k» : ℕ, «k» < (12 : ℕ) → ((0 : ℝ) ≤ (Numerics.«xc» «k»))))) ∧
  (∀ «A» : ℕ, «A» < (34 : ℕ) → (∀ «k» : ℕ, «k» < (3 : ℕ) → ((|(Numerics.«nX» «A» «k»)|) ≤ (16 : ℝ)))) ∧
  ((Numerics.«tree» (17 : ℕ) (0 : ℕ) (1 : ℝ) (0 : ℝ) (0 : ℝ) (16 : ℝ)) = (0 : ℕ)) ∧
  ((Numerics.«tree» (15 : ℕ) (1 : ℕ) (Numerics.«th») (0 : ℝ) (0 : ℝ) (16 : ℝ)) = (0 : ℕ)) ∧
  True
section
noncomputable section
open QM Finset Real Numerics
namespace PP
theorem ichi_pos (P : Part.Facts) {s} (h : 0 ≤ s) : 0 < ichi s := by
  obtain ⟨a, b, c⟩ := P.1
  --> a : 0 < cb;  b : 0 < xc 0;  c : ∀ k < 12, 0 ≤ xc k
  have : 0 ≤ 1 - exp (-cb*s) := by simp; /-> ⊢ 0 ≤ cb * s -/ positivity
  exact sum_pos' (fun k hk => mul_nonneg (c k (mr hk)) (pow_nonneg this _)) ⟨0, by simp, by simpa⟩
theorem prof_anti (H : Atom.Facts) (P : Part.Facts) (c A) {s t} (h : 0 ≤ s) (st : s ≤ t) : prof c A t ≤ prof c A s := by
  obtain ⟨a, b, d⟩ := P.1
  --> a : 0 < cb;  b : 0 < xc 0;  d : ∀ k < 12, 0 ≤ xc k
  simp only [prof, gz]; split_ifs
  --> h✝¹ : c = 0;  h✝ : A < 20  ⊢ 1 / ichi t ≤ 1 / ichi s
  · apply one_div_le_one_div_of_le (ichi_pos P h)
    --> ⊢ ichi s ≤ ichi t
    have : 0 ≤ 1 - exp (-(cb*s)) := by simp; positivity
    refine sum_le_sum fun k hk => ?_
    --> k : ℕ;  hk : k ∈ range 12  ⊢ xc k * (1 - rexp (-cb * s)) ^ k ≤ xc k * (1 - rexp (-cb * t)) ^ k
    have := d k (mr hk); simp only [neg_mul]; /-> this : 0 ≤ xc k  ⊢ xc k * (1 - rexp (-(cb * s))) ^ k ≤ xc k * (1 - rexp (-(cb * t))) ^ k -/ gcongr
  --> h✝¹ : c = 0;  h✝ : ¬A < 20  ⊢ 0 ≤ 0
  · rfl
  --> h✝ : ¬c = 0
  --> ⊢ ∑ x ∈ range NB, Wc (ty A) x * rexp (-be (ty A) x * t) ≤ ∑ x ∈ range NB, Wc (ty A) x * rexp (-be (ty A) x * s)
  · refine sum_le_sum fun j hj => ?_
    --> j : ℕ;  hj : j ∈ range NB
    --> ⊢ Wc (ty A) j * rexp (-be (ty A) j * t) ≤ Wc (ty A) j * rexp (-be (ty A) j * s)
    have := ((H.2.1 _ (ty_lt A)).2.2 j (mr hj)).1; have := be_nn (ty A) j
    --> this✝ : 0 ≤ Wc (ty A) j;  this : 0 ≤ be (ty A) j
    simp only [neg_mul]; /-> ⊢ Wc (ty A) j * rexp (-(be (ty A) j * t)) ≤ Wc (ty A) j * rexp (-(be (ty A) j * s)) -/ gcongr
theorem tree_ok (H : Atom.Facts) (P : Part.Facts) {c b} (Y Z : ℝ) (d) : ∀ y z h, tree d c b y z h = 0 → |Y-y| ≤ h → |Z-z| ≤ h →
    ∑ A ∈ range 34, prof c A ((Y - nX A 1)^2 + (Z - nX A 2)^2) ≤ b := by
  induction d using Nat.strong_induction_on with | _ d ih =>
  --> ih : ∀ m < d, ∀ (y z h : ℝ), tree m c b y z h = 0 → |Y - y| ≤ h → |Z - z| ≤ h → ∑ A ∈ range 34, prof c A ((Y - nX A 1) ^ 2 + (Z - nX A 2) ^ 2) ≤ b
  intro y z h t hy hz
  --> y z h : ℝ;  t : tree d c b y z h = 0;  hy : |Y - y| ≤ h;  hz : |Z - z| ≤ h
  rw [tree] at t; split_ifs at t with a a
  --> a : crude c y z h ≤ b;  t : 0 = 0
  · have k {Y y : ℝ} (x) (hy : |Y-y| ≤ h) : max 0 (|y-x| - h)^2 ≤ (Y-x)^2 := by
      rw [← sq_abs (Y-x)]; gcongr; /-> ⊢ max 0 (|y - x| - h) ≤ |Y - x| -/ exact max_le (abs_nonneg _) (by linarith [abs_sub_le y Y x, abs_sub_comm y Y])
    exact le_trans (sum_le_sum fun A _ => prof_anti H P _ _ (by positivity) (add_le_add (k _ hy) (k _ hz))) a
  --> a✝ : ¬crude c y z h ≤ b;  a : ¬d = 0
  --> t : tree (d - 1) c b (y - h / 2) (z - h / 2) (h / 2) + tree (d - 1) c b (y - h / 2) (z + h / 2) (h / 2) + tree (d - 1) c b (y + h / 2) (z - h / 2) (h / 2) + tree (d - 1) c b (y + h / 2) (z + h / 2) (h / 2) = 0
  · have k {Y y : ℝ} (hy : |Y-y| ≤ h) : |Y-(y-h/2)| ≤ h/2 ∨ |Y-(y+h/2)| ≤ h/2 := by
      simp only [abs_le] at *; rcases le_total Y y with q | q; (left; constructor <;> linarith); /-> ih : ∀ m < d, ∀ (y z h : ℝ), tree m c b y z h = 0 → -h ≤ Y✝ - y ∧ Y✝ - y ≤ h → -h ≤ Z - z ∧ Z - z ≤ h → …;  hy✝ : -h ≤ Y✝ - y✝ ∧ Y✝ - y✝ ≤ h;  hz : -h ≤ Z - z ∧ Z - z ≤ h;  hy : -h ≤ Y - y ∧ Y - y ≤ h;  q : y ≤ Y  ⊢ -(h / 2) ≤ Y - (y - h / 2) ∧ Y - (y - h / 2) ≤ h / 2 ∨ -(h / 2) ≤ Y - (y + h / 2) ∧ Y - (y + h / 2) ≤ h / 2 -/ (right; /-> ⊢ -(h / 2) ≤ Y - (y + h / 2) ∧ Y - (y + h / 2) ≤ h / 2 -/ constructor <;> linarith)
    rcases k hy with p | p <;> rcases k hz with q | q <;> exact ih (d-1) (by omega) _ _ _ (by omega) p q
theorem part (H : Atom.Facts) (P : Part.Facts) {c b d} (t : tree d c b 0 0 16 = 0) (x : Space) : ∑ A ∈ range 34, prof c A (‖x - ctr A‖^2) ≤ b := by
  have k (y : ℝ) : ∃ Y : ℝ, |Y-0| ≤ 16 ∧ ∀ a, |a| ≤ 16 → (Y-a)^2 ≤ (y-a)^2 := by
    rcases le_total y (-16) with h | h
    --> h : y ≤ -16
    · exact ⟨-16, by norm_num, fun a ha => by rw [abs_le] at ha; /-> a : ℝ;  ha : -16 ≤ a ∧ a ≤ 16  ⊢ (-16 - a) ^ 2 ≤ (y - a) ^ 2 -/ nlinarith⟩
    --> h : -16 ≤ y
    rcases le_total y 16 with g | g
    --> g : y ≤ 16
    · exact ⟨y, by simp [abs_le, h, g], fun _ _ => le_rfl⟩
    --> g : 16 ≤ y
    · exact ⟨16, by norm_num, fun a ha => by rw [abs_le] at ha; /-> a : ℝ;  ha : -16 ≤ a ∧ a ≤ 16  ⊢ (16 - a) ^ 2 ≤ (y - a) ^ 2 -/ nlinarith⟩
  obtain ⟨Y, a, a'⟩ := k (x 1); obtain ⟨Z, e, e'⟩ := k (x 2)
  --> Y : ℝ;  a : |Y - 0| ≤ 16;  a' : ∀ (a : ℝ), |a| ≤ 16 → (Y - a) ^ 2 ≤ (x.ofLp 1 - a) ^ 2;  Z : ℝ
  --> e : |Z - 0| ≤ 16;  e' : ∀ (a : ℝ), |a| ≤ 16 → (Z - a) ^ 2 ≤ (x.ofLp 2 - a) ^ 2
  refine le_trans (sum_le_sum fun A hA => prof_anti H P _ _ (by positivity) ?_) (tree_ok H P Y Z d _ _ _ t a e)
  --> A : ℕ;  hA : A ∈ range 34  ⊢ (Y - nX A 1) ^ 2 + (Z - nX A 2) ^ 2 ≤ ‖x - ctr A‖ ^ 2
  simp only [nsq, PiLp.sub_apply, ctr_apply, Fin.val_one, Fin.val_two]
  --> ⊢ (Y - nX A 1) ^ 2 + (Z - nX A 2) ^ 2 ≤ (x.ofLp 0 - nX A ↑0) ^ 2 + (x.ofLp 1 - nX A 1) ^ 2 + (x.ofLp 2 - nX A 2) ^ 2
  linarith [a' _ (P.2.1 A (mr hA) 1 (by omega)), e' _ (P.2.1 A (mr hA) 2 (by omega)), sq_nonneg (x 0 - nX A (0:Fin 3))]
theorem partW (H : Atom.Facts) (P : Part.Facts) (x) : ∑ A ∈ range 34, pot A (Wc (ty A)) x ≤ th := by
  simpa only [prof, one_ne_zero, if_false, gz, pot, GB] using part H P P.2.2.2.1 x
theorem sum_lt {n m : ℕ} (h : n ≤ m) (f : ℕ → ℝ) : ∑ i ∈ range m, (if i < n then f i else 0) = ∑ i ∈ range n, f i := by
  rw [← sum_filter]; congr 1; ext; simp; omega
theorem partX (H : Atom.Facts) (P : Part.Facts) (x : Space) : ∑ A ∈ range 20, 1 / ichi (‖x - ctr A‖^2) ≤ 1 := by
  simpa only [prof, if_true, sum_lt (by omega : 20 ≤ 34)] using part H P P.2.2.1 x
end PP
end
end

-- Module One
def One.Facts : Prop :=
  (((0 : ℝ) < Numerics.«thp») ∧ (((0 : ℝ) ≤ (Numerics.«kap»)) ∧ (((Numerics.«N1») ≤ (Numerics.«NX»)) ∧ ((∑ «A» ∈ Finset.range (34 : ℕ), (Numerics.«ep2» (Numerics.«ty» «A»))) ≤ ((Numerics.«kap») * (Numerics.«th»)))))) ∧
  (∀ «i» : ℕ, «i» < ((Numerics.«NX») + (Numerics.«Nb»)) … (the rest restates the numerics in Lean)
section
noncomputable section
open QM Finset Real Numerics
namespace PP
abbrev TF (Q : (Space → ℝ) → (Space → ℝ) → ℝ) := IsForm Trial Q
theorem Tsub : IsSubspace (Trial (E := Space)) := ⟨by show Trial fun _ => 0; fp, fun t f g a b => by show Trial fun x => t * f x + g x; fp⟩
theorem SF_form : TF SF := ⟨Tsub, fun _ _ _ _ => form₁_comm, fun u hu t f g hf hg => by
  --> ⊢ SF u (t • f + g) = t * SF u f + SF u g
  show form₁ _ u (fun x => t * f x + g x) = _
  --> ⊢ (form₁ (fun x => kap) u fun x => t * f x + g x) = t * SF u f + SF u g
  rw [form₁_comm, form₁_add (by fp) (by fp) hg hu, form₁_const_mul]; /-> ⊢ t * form₁ (fun x => kap) f u + form₁ (fun x => kap) g u = t * SF u f + SF u g -/ simp only [SF, form₁_comm (φ := u)]⟩
theorem UB_form (A) : TF (UB A) := ⟨Tsub, fun _ _ _ _ => by simp only [UB, mul_comm], fun u hu t f g hf hg => by
  --> ⊢ UB A u (t • f + g) = t * UB A u f + UB A u g
  unfold UB; rw [← integral_const_mul, ← integral_add (by fp) (by fp)]; congr 1; ext; simp; /-> x✝ : Space  ⊢ pot A (Uc (ty A)) x✝ * (u x✝ * (t * f x✝ + g x✝)) = t * (pot A (Uc (ty A)) x✝ * (u x✝ * f x✝)) + pot A (Uc (ty A)) x✝ * (u x✝ * g x✝) -/ ring⟩
section
variable {Q : (Space → ℝ) → (Space → ℝ) → ℝ} {f g h : Space → ℝ}
theorem Tadd (hf : Trial f) (hg : Trial g) : Trial (f+g) := by simpa using Tsub.closed 1 f g hf hg
theorem Tss (hf : Trial f) (hg : Trial g) (t : ℝ) : Trial (f - t • g) := by show Trial fun x => f x - t * g x; fp
theorem Qr (q : TF Q) (hf : Trial f) (hg : Trial g) (hh : Trial h) (t : ℝ) : Q f (g - t • h) = Q f g - t * Q f h := by
  rw [show g - t • h = (-t) • h + g by module, q.linear f hf _ _ _ hh hg]; /-> ⊢ -t * Q f h + Q f g = Q f g - t * Q f h -/ ring
theorem Ql (q : TF Q) (hf : Trial f) (hg : Trial g) (hh : Trial h) (t : ℝ) : Q (g - t • h) f = Q g f - t * Q h f := by
  rw [q.symm _ _ (Tss hg hh t) hf, Qr q hf hg hh, q.symm f g hf hg, q.symm f h hf hh]
theorem Qq (q : TF Q) (hf : Trial f) (hg : Trial g) (t : ℝ) : Q (f - t • g) (f - t • g) = Q f f - 2*t*Q f g + t^2*Q g g := by
  rw [Ql q (Tss hf hg t) hf hg, Qr q hf hf hg, Qr q hg hf hg, q.symm g f hg hf]; /-> ⊢ Q f f - t * Q f g - t * (Q f g - t * Q g g) = Q f f - 2 * t * Q f g + t ^ 2 * Q g g -/ ring
theorem Qa (q : TF Q) (hf : Trial f) (hg : Trial g) : Q (f + g) (f + g) = Q f f + 2*Q f g + Q g g := by simpa using Qq q hf hg (-1)
def LC (n : ℕ) (c : ℕ → ℝ) (u : ℕ → Space → ℝ) : Space → ℝ := ∑ i ∈ range n, c i • u i
theorem LC_ap (n c u) : LC n c u = fun x => ∑ i ∈ range n, c i * u i x := by ext; /-> x✝ : Space  ⊢ LC n c u x✝ = ∑ i ∈ range n, c i * u i x✝ -/ simp [LC]
variable {u : ℕ → Space → ℝ}
theorem LC_t (hu : ∀ i, Trial (u i)) (n c) : Trial (LC n c u) := by rw [LC_ap]; /-> ⊢ Trial fun x => ∑ i ∈ range n, c i * u i x -/ fp
theorem Qsr (q : TF Q) (hu : ∀ i, Trial (u i)) (hf : Trial f) (n c) : Q f (LC n c u) = ∑ i ∈ range n, c i * Q f (u i) := by
  induction n with
  --> ⊢ Q f (LC 0 c u) = ∑ i ∈ range 0, c i * Q f (u i)
  | zero => simpa [LC] using Qr q hf hf hf 1
  --> ih : Q f (LC n c u) = ∑ i ∈ range n, c i * Q f (u i)
  --> ⊢ Q f (LC (n + 1) c u) = ∑ i ∈ range (n + 1), c i * Q f (u i)
  | succ n ih => rw [sum_range_succ_comm, ← ih, ← q.linear f hf _ _ _ (hu n) (LC_t hu _ _), LC, sum_range_succ_comm]; /-> ⊢ Q f (c n • u n + ∑ x ∈ range n, c x • u x) = Q f (c n • u n + LC n c u) -/ rfl
theorem Qsl (q : TF Q) (hu : ∀ i, Trial (u i)) (hf : Trial f) (n c) : Q (LC n c u) f = ∑ i ∈ range n, c i * Q (u i) f := by
  rw [q.symm _ _ (LC_t hu _ _) hf, Qsr q hu hf]; /-> ⊢ ∑ i ∈ range n, c i * Q f (u i) = ∑ i ∈ range n, c i * Q (u i) f -/ simp only [q.symm f _ hf (hu _)]
theorem Qss (q : TF Q) (hu : ∀ i, Trial (u i)) (n c) : quad n (fun i j => Q (u i) (u j)) c = Q (LC n c u) (LC n c u) := (q.expand (fun i _ => hu i) c c).symm
theorem proj (q : TF Q) (p : ∀ f, Trial f → 0 ≤ Q f f) (hu : ∀ i, Trial (u i)) (n) : ∀ f, Trial f → ∃ c r, Trial r ∧ f = LC n c u + r ∧ ∀ i < n, Q (u i) r = 0 := by
  induction n with
  --> ⊢ ∀ (f : Space → ℝ), Trial f → ∃ c r, Trial r ∧ f = LC 0 c u + r ∧ ∀ i < 0, Q (u i) r = 0
  | zero => exact fun f hf => ⟨0, f, hf, by simp [LC], by simp⟩
  | succ n ih =>
    --> ih : ∀ (f : Space → ℝ), Trial f → ∃ c r, Trial r ∧ f = LC n c u + r ∧ ∀ i < n, Q (u i) r = 0
    --> ⊢ ∀ (f : Space → ℝ), Trial f → ∃ c r, Trial r ∧ f = LC (n + 1) c u + r ∧ ∀ i < n + 1, Q (u i) r = 0
    intro f hf
    --> f : Space → ℝ;  hf : Trial f
    obtain ⟨c, r, hr, rfl, o⟩ := ih f hf; obtain ⟨d, s, hs, e, o'⟩ := ih _ (hu n)
    --> c : ℕ → ℝ;  r : Space → ℝ;  hr : Trial r;  o : ∀ i < n, Q (u i) r = 0;  hf : Trial (LC n c u + r)
    --> d : ℕ → ℝ;  s : Space → ℝ;  hs : Trial s;  e : u n = LC n d u + s;  o' : ∀ i < n, Q (u i) s = 0
    --> ⊢ ∃ c_1 r_1, Trial r_1 ∧ LC n c u + r = LC (n + 1) c_1 u + r_1 ∧ ∀ i < n + 1, Q (u i) r_1 = 0
    obtain ⟨t, ht⟩ : ∃ t, Q s r = t * Q s s := by
      by_cases z : Q s s = 0
      --> z : Q s s = 0
      · exact ⟨0, by simpa [z] using q.sq_le p hs hr⟩
      --> z : ¬Q s s = 0
      · exact ⟨Q s r / Q s s, by field_simp⟩
    have k : ∀ i < n, Q (u i) (r - t • s) = 0 := fun i hi => by simp [Qr q (hu i) hr hs, o i hi, o' i hi]
    refine ⟨fun i => if i = n then t else c i - t * d i, r - t • s, Tss hr hs t, ?_, fun i hi => ?_⟩
    --> ⊢ LC n c u + r = LC (n + 1) (fun i => if i = n then t else c i - t * d i) u + (r - t • s)
    · have : LC (n+1) (fun i => if i = n then t else c i - t * d i) u = LC n c u - t • LC n d u + t • u n := by
        simp only [LC, sum_range_succ, if_true, smul_sum, ← sum_sub_distrib]; congr 1
        --> ⊢ ∑ x ∈ range n, (if x = n then t else c x - t * d x) • u x = ∑ x ∈ range n, (c x • u x - t • d x • u x)
        exact sum_congr rfl fun i hi => by rw [if_neg (mr hi).ne]; /-> i : ℕ;  hi : i ∈ range n  ⊢ (c i - t * d i) • u i = c i • u i - t • d i • u i -/ module
      rw [this, e]; /-> ⊢ LC n c u + r = LC n c u - t • LC n d u + t • (LC n d u + s) + (r - t • s) -/ module
    --> i : ℕ;  hi : i < n + 1  ⊢ Q (u i) (r - t • s) = 0
    · rcases Nat.lt_succ_iff_lt_or_eq.1 hi with h | rfl
      --> h : i < n
      · exact k i h
      --> ih : ∀ (f : Space → ℝ), Trial f → ∃ c r, Trial r ∧ f = LC i c u + r ∧ ∀ i_1 < i, Q (u i_1) r = 0
      --> o : ∀ i_1 < i, Q (u i_1) r = 0;  hf : Trial (LC i c u + r);  e : u i = LC i d u + s
      --> o' : ∀ i_1 < i, Q (u i_1) s = 0;  k : ∀ i_1 < i, Q (u i_1) (r - t • s) = 0;  hi : i < i + 1
      rw [e, show LC i d u + s = LC i d u - (-1:ℝ) • s by module, Ql q (Tss hr hs t) (LC_t hu _ _) hs, Qsl q hu (Tss hr hs t),
        sum_eq_zero fun j hj => by rw [k j (mr hj), mul_zero], Qr q hs hr hs, ht]; /-> ⊢ 0 - -1 * (t * Q s s - t * Q s s) = 0 -/ ring
end
def QB (M : ℕ → ℕ → ℕ → ℕ → ℝ) (A : ℕ) (f g : Space → ℝ) := ∑ l ∈ range 6, ∑ m ∈ range (2*l+1), ∑ a ∈ range (nx (ty A) l), ∑ b ∈ range (nx (ty A) l), yS A l m f a * M (ty A) l a b * yS A l m g b
theorem QB_form {M : ℕ → ℕ → ℕ → ℕ → ℝ} (h : ∀ t < 3, ∀ l < 6, ∀ a < nx t l, ∀ b < nx t l, M t l a b = M t l b a) (A) : TF (QB M A) :=
  ⟨Tsub, fun f g _ _ => sum_congr rfl fun l hl => sum_congr rfl fun m _ => sum_comm.trans (sum_congr rfl fun a ha => sum_congr rfl fun b hb => by
    --> ⊢ yS A l m f b * M (ty A) l b a * yS A l m g a = yS A l m g a * M (ty A) l a b * yS A l m f b
    rw [h _ (ty_lt A) l (mr hl) a (mr ha) b (mr hb)]; ring), fun u _ t f g hf hg => by
    --> ⊢ QB M A u (t • f + g) = t * QB M A u f + QB M A u g
    simp only [QB, yS, SF_form.linear _ (fn_t _ _ _ _) t f g hf hg, mul_sum, ← sum_add_distrib]; sring⟩
theorem SF_self {f} (hf : Trial f) : SF f f = (∫ x, gradSq f x / 2) + kap * ∫ x, f x^2 := by
  rw [SF, form₁_self (by fp) hf, integral_div, integral_const_mul]
theorem gs_nn (f x) : 0 ≤ gradSq f x := by unfold gradSq; positivity
def BF (b : ℕ) := FN (NX + b)
theorem BF_t (b) : Trial (BF b) := FN_t _
def BM (A b : ℕ) := BF b - bmu A b • BF (co (ow b))
theorem BM_t (A b) : Trial (BM A b) := Tss (BF_t _) (BF_t _) _
def mF (k : ℕ) := LC N1 (DM k) FN
theorem mF_t (k) : Trial (mF k) := LC_t FN_t _ _
def Y2 (A : ℕ) (f : Space → ℝ) := ∑ l ∈ range 6, ∑ m ∈ range (2*l+1), ∑ k ∈ range (nx (ty A) l), yS A l m f k^2
def lo (B b : ℕ) : ℝ := if ow b = B then lb b else 0
def ME (b c : ℕ) : ℝ := (1-hT) * SF (BF b) (BF c) + ∑ A ∈ range 34, (QB NM A (BF b) (BF c) - UB A (BF b) (BF c) - 1/dlt (ty A) * (UB A (BM A b) (BM A c) - QB FM A (BM A b) (BM A c))) -
  ∑ B ∈ range 20, crB B * (lo B b * lo B c) + ∑ k ∈ range NK, MB k b * MB k c + ∑ i ∈ range NX, BB b i * BB c i
section
variable (O : One.Facts)
include O
theorem FB_form (A) : TF (QB FM A) := QB_form (fun t a l b i c j d => (O.2.2.2.2.1 t a l b i c j d).1) A
theorem NB_form (A) : TF (QB NM A) := QB_form (fun t a l b i c j d => (O.2.2.2.2.1 t a l b i c j d).2) A
theorem SF_nn (f) (hf : Trial f) : 0 ≤ SF f f := by
  rw [SF_self hf]; /-> ⊢ 0 ≤ (∫ (x : Space), gradSq f x / 2) + kap * ∫ (x : Space), f x ^ 2 -/ exact add_nonneg (integral_nonneg fun x => by have := gs_nn f x; positivity) (mul_nonneg O.1.2.1 (by positivity))
theorem okX {i} (h : i < NX) : Ok i := O.2.1 i (by omega)
theorem okB {b} (h : b < Nb) : Ok (NX+b) := O.2.1 _ (by omega)
theorem co_lt {b} (h : b < Nb) : co (ow b) < Nb := (O.2.2.2.2.2.1.2.2 _ (O.2.2.2.2.2.1.1 b h)).1
theorem regroup (f : ℕ → ℕ → ℕ → ℕ → ℝ) : ∑ i ∈ range NX, f (fa i) (fl i) (fm i) (fk i) = ∑ A ∈ range 34, ∑ l ∈ range 6, ∑ m ∈ range (2*l+1), ∑ k ∈ range (nx (ty A) l), f A l m k := by
  simp only [sum_sigma']
  --> ⊢ … = ∑ x ∈ (range 34).sigma fun a => (range 6).sigma fun a_1 => (range (2 * a_1 + 1)).sigma fun a_2 => range (nx (ty a) a_1), f x.fst x.snd.fst x.snd.snd.fst x.snd.snd.snd
  refine sum_nbij' (fun i => ⟨fa i, fl i, fm i, fk i⟩) (fun p => idx p.1 p.2.1 p.2.2.1 p.2.2.2) ?_ ?_ ?_ ?_ (fun _ _ => rfl) <;> simp only [mem_sigma, mem_range]
  --> ⊢ ∀ a < NX, fa a < 34 ∧ fl a < 6 ∧ fm a < 2 * fl a + 1 ∧ fk a < nx (ty (fa a)) (fl a)
  · exact fun i h => ⟨(O.2.2.1 i h).1, (okX O h).1, (okX O h).2, (O.2.2.1 i h).2.1⟩
  --> ⊢ ∀ (a : (_ : ℕ) × (_ : ℕ) × (_ : ℕ) × ℕ), a.fst < 34 ∧ a.snd.fst < 6 ∧ a.snd.snd.fst < 2 * a.snd.fst + 1 ∧ a.snd.snd.snd < nx (ty a.fst) a.snd.fst → idx a.fst a.snd.fst a.snd.snd.fst a.snd.snd.snd < NX
  · exact fun p ⟨a, b, c, d⟩ => (O.2.2.2.1 _ a _ b _ c _ d).1
  --> ⊢ ∀ a < NX, idx (fa a) (fl a) (fm a) (fk a) = a
  · exact fun i h => (O.2.2.1 i h).2.2
  --> ⊢ ∀ (a : (_ : ℕ) × (_ : ℕ) × (_ : ℕ) × ℕ), a.fst < 34 ∧ a.snd.fst < 6 ∧ a.snd.snd.fst < 2 * a.snd.fst + 1 ∧ a.snd.snd.snd < nx (ty a.fst) a.snd.fst → ⟨fa (idx a.fst a.snd.fst a.snd.snd.fst a.snd.snd.snd), ⟨fl (idx a.fst a.snd.fst a.snd.snd.fst a.snd.snd.snd), ⟨fm (idx a.fst a.snd.fst a.snd.snd.fst a.snd.snd.snd), fk (idx a.fst a.snd.fst a.snd.snd.fst a.snd.snd.snd)⟩⟩⟩ = a
  · rintro p ⟨a, b, c, d⟩; obtain ⟨-, a, b, c, d⟩ := O.2.2.2.1 _ a _ b _ c _ d; rw [a, b, c, d]
theorem useQB (M : ℕ → ℕ → ℕ → ℕ → ℝ) (w : ℕ → ℝ) (f g : ℕ → Space → ℝ) (x : ℕ → ℝ) (y : ℕ → ℕ → ℝ) (hx : ∀ i < NX, x i = w (fa i) * SF (FN i) (f (fa i))) (hy : ∀ A, ∀ i < NX, y A i = SF (FN i) (g A)) :
    ∑ i ∈ range NX, x i * ∑ k ∈ range (nx (ty (fa i)) (fl i)), M (ty (fa i)) (fl i) (fk i) k * y (fa i) (idx (fa i) (fl i) (fm i) k) = ∑ A ∈ range 34, w A * QB M A (f A) (g A) := by
  simp only [QB, mul_sum]; rw [← regroup O]
  --> ⊢ ∑ x_1 ∈ range NX, ∑ i ∈ range (nx (ty (fa x_1)) (fl x_1)), x x_1 * (M (ty (fa x_1)) (fl x_1) (fk x_1) i * y (fa x_1) (idx (fa x_1) (fl x_1) (fm x_1) i)) = ∑ i ∈ range NX, ∑ i_1 ∈ range (nx (ty (fa i)) (fl i)), w (fa i) * (yS (fa i) (fl i) (fm i) (f (fa i)) (fk i) * M (ty (fa i)) (fl i) (fk i) i_1 * yS (fa i) (fl i) (fm i) (g (fa i)) i_1)
  refine sum_congr rfl fun i hi => sum_congr rfl fun k hk => ?_
  --> i : ℕ;  hi : i ∈ range NX;  k : ℕ;  hk : k ∈ range (nx (ty (fa i)) (fl i))
  --> ⊢ x i * (M (ty (fa i)) (fl i) (fk i) k * y (fa i) (idx (fa i) (fl i) (fm i) k)) = w (fa i) * (… * M (ty (fa i)) (fl i) (fk i) k * yS (fa i) (fl i) (fm i) (g (fa i)) k)
  obtain ⟨e, a, b, c, d⟩ := O.2.2.2.1 _ (O.2.2.1 i (mr hi)).1 _ (okX O (mr hi)).1 _ (okX O (mr hi)).2 k (mr hk)
  --> e : idx (fa i) (fl i) (fm i) k < NX;  a : fa (idx (fa i) (fl i) (fm i) k) = fa i
  --> b : fl (idx (fa i) (fl i) (fm i) k) = fl i;  c : fm (idx (fa i) (fl i) (fm i) k) = fm i
  --> d : fk (idx (fa i) (fl i) (fm i) k) = k
  rw [hx i (mr hi), hy _ _ e]; simp only [FN, yS, a, b, c, d]; /-> ⊢ w (fa i) * SF (fn (fa i) (fl i) (fm i) (rc (ty (fa i)) (fl i) (fk i))) (f (fa i)) * (M (ty (fa i)) (fl i) (fk i) k * SF (fn (fa i) (fl i) (fm i) (rc (ty (fa i)) (fl i) k)) (g (fa i))) = w (fa i) * (SF (fn (fa i) (fl i) (fm i) (rc (ty (fa i)) (fl i) (fk i))) (f (fa i)) * M (ty (fa i)) (fl i) (fk i) k * SF (fn (fa i) (fl i) (fm i) (rc (ty (fa i)) (fl i) k)) (g (fa i))) -/ ring
theorem GX_eq {b i} (hb : b < Nb) (hi : i < NX) : GX b i = SF (FN i) (BF b) := GG_eq (okX O hi) (okB O hb)
theorem GM_eq {b} (hb : b < Nb) (A i) (hi : i < NX) : GMk b A i = SF (FN i) (BM A b) := by
  rw [GMk, GX_eq O hb hi, GX_eq O (co_lt O hb) hi, BM, Qr SF_form (FN_t _) (BF_t _) (BF_t _)]
theorem US_eq {b c} (hb : b < Nb) (hc : c < Nb) (A) : US A b c = UB A (BF b) (BF c) := by
  unfold US; split_ifs with h
  --> h : c ≤ b  ⊢ U0 b c A = UB A (BF b) (BF c)
  · rw [U0, if_pos h, UFf_eq (okB O hb) (okB O hc)]; /-> ⊢ UB A (FN (NX + b)) (FN (NX + c)) = UB A (BF b) (BF c) -/ rfl
  --> h : ¬c ≤ b  ⊢ U0 c b A = UB A (BF b) (BF c)
  · rw [U0, if_pos (by omega), UFf_eq (okB O hc) (okB O hb)]; /-> ⊢ UB A (FN (NX + c)) (FN (NX + b)) = UB A (BF b) (BF c) -/ exact (UB_form A).symm _ _ (FN_t _) (FN_t _)
theorem MS_eq (b) (hb : b < Nb) (c) (hc : c < Nb) : MS b c = ME b c := by
  have k {b c} (hb : b < Nb) (hc : c < Nb) (h : c ≤ b) : M0 b c = ME b c := by
    have e1 : ∑ i ∈ range NX, GX b i * NG c i = _ := useQB O NM (fun _ => 1) (fun _ => BF b) (fun _ => BF c) _ (fun _ => GX c) (fun i hi => by simp [GX_eq O hb hi]) (fun _ i hi => GX_eq O hc hi)
    --> e1 : ∑ i ∈ range NX, GX b i * NG c i = ∑ A ∈ range 34, 1 * QB NM A (BF b) (BF c)
    have e2 : ∑ i ∈ range NX, GD b i * FG c i = _ := useQB O FM (fun A => 1/dlt (ty A)) (BM · b) (BM · c) _ (GMk c) (fun i hi => by rw [GD, GM_eq O hb _ _ hi]) (GM_eq O hc)
    --> e2 : ∑ i ∈ range NX, GD b i * FG c i = ∑ A ∈ range 34, 1 / dlt (ty A) * QB FM A (BM A b) (BM A c)
    have e3 : (if lb b = 0 then ∑ i ∈ range NX, GX b i * NFG c i else ∑ i ∈ range NX, GX b i * NG c i + ∑ i ∈ range NX, GD b i * FG c i) = ∑ i ∈ range NX, GX b i * NG c i + ∑ i ∈ range NX, GD b i * FG c i := by
      split_ifs with z
      --> z : lb b = 0
      --> ⊢ ∑ i ∈ range NX, GX b i * NFG c i = ∑ i ∈ range NX, GX b i * NG c i + ∑ i ∈ range NX, GD b i * FG c i
      · simp only [← sum_add_distrib, NFG, GD, GMk, bmu, z, ite_self]; /-> ⊢ ∑ i ∈ range NX, GX b i * (NG c i + 1 / dlt (ty (fa i)) * FG c i) = ∑ x ∈ range NX, (GX b x * NG c x + 1 / dlt (ty (fa x)) * (GX b x - 0 * GX (co (ow b)) x) * FG c x) -/ sring
      --> z : ¬lb b = 0
      --> ⊢ ∑ i ∈ range NX, GX b i * NG c i + ∑ i ∈ range NX, GD b i * FG c i = ∑ i ∈ range NX, GX b i * NG c i + ∑ i ∈ range NX, GD b i * FG c i
      · rfl
    rw [M0, if_pos h, e3, e1, e2, ME, GG_eq (okB O hb) (okB O hc)]
    congr 3
    · simp only [add_assoc, ← sum_add_distrib]; congr 1; refine sum_congr rfl fun A _ => ?_
      --> A : ℕ;  x✝ : A ∈ range 34
      --> ⊢ -US A b c - (US A b c - bmu A b * US A (co (ow b)) c - bmu A c * (US A b (co (ow c)) - bmu A b * US A (co (ow b)) (co (ow c)))) / dlt (ty A) + (1 * QB NM A (BF b) (BF c) + 1 / dlt (ty A) * QB FM A (BM A b) (BM A c)) = QB NM A (BF b) (BF c) - UB A (BF b) (BF c) - 1 / dlt (ty A) * (UB A (BM A b) (BM A c) - QB FM A (BM A b) (BM A c))
      simp only [US_eq O, hb, hc, co_lt O, BM, Qr (UB_form A) (Tss (BF_t _) (BF_t _) _) (BF_t _) (BF_t _), Ql (UB_form A) (BF_t _) (BF_t _) (BF_t _)]; ring
    --> ⊢ (if ow b = ow c then crB (ow b) * lb b * lb c else 0) = ∑ B ∈ range 20, crB B * (lo B b * lo B c)
    · rw [sum_eq_single_of_mem (ow b) (mem_range.2 (O.2.2.2.2.2.1.1 b hb)) fun B _ h => by simp [lo, h.symm]]
      --> ⊢ (if ow b = ow c then crB (ow b) * lb b * lb c else 0) = crB (ow b) * (lo (ow b) b * lo (ow b) c)
      simp [lo, eq_comm (a := ow c), mul_assoc]
  unfold MS; split_ifs with h
  --> h : c ≤ b  ⊢ M0 b c = ME b c
  · exact k hb hc h
  --> h : ¬c ≤ b  ⊢ M0 c b = ME b c
  rw [k hc hb (by omega)]
  --> ⊢ ME c b = ME b c
  simp only [ME, SF_form.symm _ _ (BF_t c) (BF_t b), (NB_form O _).symm _ _ (BF_t c) (BF_t b), (UB_form _).symm _ _ (BF_t c) (BF_t b),
    (UB_form _).symm _ _ (BM_t _ c) (BM_t _ b), (FB_form O _).symm _ _ (BM_t _ c) (BM_t _ b), mul_comm (lo _ c), mul_comm (MB _ c), mul_comm (BB c _)]
theorem MB_eq {b} (hb : b < Nb) (k) : MB k b = SF (mF k) (BF b) := by
  rw [mF, Qsl SF_form FN_t (BF_t b)]; /-> ⊢ MB k b = ∑ i ∈ range N1, DM k i * SF (FN i) (BF b) -/ exact sum_congr rfl fun i hi => by rw [GX_eq O hb ((mr hi).trans_le O.1.2.2.1)]
theorem BB_eq {b r} (hb : b < Nb) (hr : Trial r) : ∑ i ∈ range NX, SF (FN i) r * BB b i =
    ∑ A ∈ range 34, QB NM A r (BF b) - ∑ A ∈ range 34, QB FM A r (BM A b) + ∑ k ∈ range NK, SF (mF k) r * SF (mF k) (BF b) := by
  have e1 : ∑ i ∈ range NX, SF (FN i) r * NG b i = _ := useQB O NM (fun _ => 1) (fun _ => r) (fun _ => BF b) _ (fun _ => GX b) (by simp) (fun _ i hi => GX_eq O hb hi)
  --> e1 : ∑ i ∈ range NX, SF (FN i) r * NG b i = ∑ A ∈ range 34, 1 * QB NM A r (BF b)
  have e2 : ∑ i ∈ range NX, SF (FN i) r * FG b i = _ := useQB O FM (fun _ => 1) (fun _ => r) (BM · b) _ (GMk b) (by simp) (GM_eq O hb)
  --> e2 : ∑ i ∈ range NX, SF (FN i) r * FG b i = ∑ A ∈ range 34, 1 * QB FM A r (BM A b)
  simp only [BB, mul_add, mul_sub, sum_add_distrib, sum_sub_distrib, e1, e2, one_mul, mul_ite, mul_zero, sum_lt O.1.2.2.1, ← MB_eq O hb]
  --> ⊢ ∑ x ∈ range 34, QB NM x r (BF b) - ∑ x ∈ range 34, QB FM x r (BM x b) + ∑ i ∈ range N1, SF (FN i) r * ∑ k ∈ range NK, DM k i * MB k b = ∑ x ∈ range 34, QB NM x r (BF b) - ∑ x ∈ range 34, QB FM x r (BM x b) + ∑ x ∈ range NK, SF (mF x) r * MB x b
  congr 1; simp only [mF, Qsl SF_form FN_t hr, mul_sum, sum_mul]; rw [sum_comm]; /-> ⊢ ∑ y ∈ range NK, ∑ x ∈ range N1, SF (FN x) r * (DM y x * MB y b) = ∑ x ∈ range NK, ∑ i ∈ range N1, DM x i * SF (FN i) r * MB x b -/ sring
theorem dual {r} (hr : Trial r) (o : ∀ b < Nb, SF (BF b) r = 0) (t : ℕ → ℝ) :
    2 * ∑ i ∈ range NX, t i * SF (FN i) r + quad NX AM t - ∑ i ∈ range NX, t i^2 ≤ thp * SF r r := by
  have zp (i j) : (if j ≤ i then ZP i j else ZP j i) = ∑ k ∈ range Nb, ZR i k * ZR j k := by
    have k {i j} (h : j ≤ i) : ZP i j = ∑ k ∈ range Nb, ZR i k * ZR j k := by
      rw [ZP, if_pos h, show 16 * (Nb:ℝ) = ∑ k ∈ range Nb, 16 by simp [mul_comm]]; push_cast
      --> ⊢ (((∑ x ∈ range Nb, ↑(Zh i x) * ↑(Zh j x)) * 67108864 + ∑ x ∈ range Nb, (↑(Zh i x) * ↑(Zl j x) + ↑(Zl i x) * ↑(Zh j x))) * 67108864 + ∑ x ∈ range Nb, ↑(Zl i x) * ↑(Zl j x)) / 562949953421312 ^ 2 - 4 * (ZS i + ZS j) - ∑ k ∈ range Nb, 16 = ∑ k ∈ range Nb, ZR i k * ZR j k
      simp only [ZS, ZR, sum_mul, ← sum_add_distrib, mul_sum, sum_div, ← sum_sub_distrib]; /-> ⊢ ∑ x ∈ range Nb, (((↑(Zh i x) * ↑(Zh j x) * 67108864 + …) * 67108864 + ↑(Zl i x) * ↑(Zl j x)) / 562949953421312 ^ 2 - 4 * ((↑(Zh i x) * 67108864 + ↑(Zl i x)) / 562949953421312 - 4 + ((↑(Zh j x) * 67108864 + ↑(Zl j x)) / 562949953421312 - 4)) - 16) = ∑ k ∈ range Nb, ((↑(Zh i k) * 67108864 + ↑(Zl i k)) / 562949953421312 - 4) * ((↑(Zh j k) * 67108864 + ↑(Zl j k)) / 562949953421312 - 4) -/ sring
    split_ifs with h; exact k h; rw [k (by omega)]; /-> h : ¬j ≤ i  ⊢ ∑ k ∈ range Nb, ZR j k * ZR i k = ∑ k ∈ range Nb, ZR i k * ZR j k -/ sring
  let e (k) := LC (k+1) (XC k) BF
  have et (k) : Trial (e k) := LC_t BF_t _ _
  have zz {i k} (hi : Ok i) (hk : k < Nb) : ZZ i k = SF (FN i) (e k) := by
    rw [Qsr SF_form BF_t (FN_t i)]; /-> ⊢ ZZ i k = ∑ i_1 ∈ range (k + 1), XC k i_1 * SF (FN i) (BF i_1) -/ exact sum_congr rfl fun b hb => by rw [GY, GG_eq hi (okB O (by have := mr hb; omega))]; /-> b : ℕ;  hb : b ∈ range (k + 1)  ⊢ XC k b * SF (FN i) (FN (NX + b)) = XC k b * SF (FN i) (BF b) -/ rfl
  let z (k) := ∑ i ∈ range NX, ZR i k * t i
  let d (k) := ∑ i ∈ range NX, (ZZ i k - ZR i k) * t i
  have vt := LC_t FN_t NX t; have wt := LC_t et Nb z
  --> vt : Trial (LC NX t FN);  wt : Trial (LC Nb z e)
  have h1 : SF (LC Nb z e) (LC Nb z e) ≤ ∑ k ∈ range Nb, z k^2 := by
    have := quad_le O.2.2.2.2.2.2.1 z
    --> this : quad Nb EE z ≤ quad Nb (fun i j => if i = j then 1 else 0) z
    simp only [quad_diagonal, one_mul] at this
    --> this : quad Nb EE z ≤ ∑ x ∈ range Nb, z x ^ 2
    rw [← Qss SF_form et]; refine le_trans (quad_congr (fun k hk n hn => ?_) z).le this
    --> k : ℕ;  hk : k < Nb;  n : ℕ;  hn : n < Nb  ⊢ SF (e k) (e n) = EE k n
    rw [Qsl SF_form BF_t (et n)]; /-> ⊢ ∑ i ∈ range (k + 1), XC k i * SF (BF i) (e n) = EE k n -/ exact sum_congr rfl fun b hb => by rw [ZB, zz (okB O (by have := mr hb; omega)) hn]; /-> b : ℕ;  hb : b ∈ range (k + 1)  ⊢ XC k b * SF (BF b) (e n) = XC k b * SF (FN (NX + b)) (e n) -/ rfl
  have h2 : SF (LC NX t FN) (LC Nb z e) = ∑ k ∈ range Nb, z k * (z k + d k) := by
    rw [Qsr SF_form et vt]; refine sum_congr rfl fun k hk => congrArg _ ?_
    --> k : ℕ;  hk : k ∈ range Nb  ⊢ SF (LC NX t FN) (e k) = z k + d k
    rw [Qsl SF_form FN_t (et k), ← sum_add_distrib]; /-> ⊢ ∑ i ∈ range NX, t i * SF (FN i) (e k) = ∑ x ∈ range NX, (ZR x k * t x + (ZZ x k - ZR x k) * t x) -/ exact sum_congr rfl fun i hi => by rw [zz (okX O (mr hi)) (mr hk)]; /-> i : ℕ;  hi : i ∈ range NX  ⊢ t i * SF (FN i) (e k) = ZR i k * t i + (SF (FN i) (e k) - ZR i k) * t i -/ ring
  have h3 : SF (LC Nb z e) r = 0 := by
    rw [Qsl SF_form et hr]; refine sum_eq_zero fun k hk => ?_
    --> k : ℕ;  hk : k ∈ range Nb  ⊢ z k * SF (e k) r = 0
    rw [Qsl SF_form BF_t hr, sum_eq_zero fun b hb => by rw [o b (by have := mr hb; have := mr hk; omega), mul_zero], mul_zero]
  have h4 : ∑ k ∈ range Nb, d k^2 ≤ EF * ∑ i ∈ range NX, t i^2 := by
    rw [EF, sum_mul]; /-> ⊢ ∑ k ∈ range Nb, d k ^ 2 ≤ ∑ i ∈ range Nb, (∑ i_1 ∈ range NX, (ZZ i_1 i - ZR i_1 i) ^ 2) * ∑ i ∈ range NX, t i ^ 2 -/ exact sum_le_sum fun k _ => sum_mul_sq_le_sq_mul_sq _ _ _
  have h5 : 1.999999999 * ∑ k ∈ range Nb, z k^2 ≤ 2 * ∑ k ∈ range Nb, z k * (z k + d k) + 1000000000 * ∑ k ∈ range Nb, d k^2 := by
    simp only [mul_sum, ← sum_add_distrib]; /-> ⊢ ∑ i ∈ range Nb, 1.999999999 * z i ^ 2 ≤ ∑ x ∈ range Nb, (2 * (z x * (z x + d x)) + 1000000000 * d x ^ 2) -/ exact sum_le_sum fun k _ => by linarith [sq_nonneg (z k + 1000000000 * d k)]
  have h6 := SF_nn O _ (Tss (Tss vt wt 1) hr thp)
  --> h6 : 0 ≤ SF (LC NX t FN - 1 • LC Nb z e - thp • r) (LC NX t FN - 1 • LC Nb z e - thp • r)
  rw [Qq SF_form (Tss vt wt 1) hr, Qq SF_form vt wt, Ql SF_form hr vt wt, h3, h2, Qsl SF_form FN_t hr] at h6
  --> h6 : 0 ≤ SF (LC NX t FN) (LC NX t FN) - 2 * 1 * ∑ k ∈ range Nb, z k * (z k + d k) + 1 ^ 2 * SF (LC Nb z e) (LC Nb z e) - 2 * thp * (∑ i ∈ range NX, t i * SF (FN i) r - 1 * 0) + thp ^ 2 * SF r r
  have h7 : quad NX AM t = (1 - 1/thp*(1000000000*EF)) * ∑ i ∈ range NX, t i^2 - 1/thp * (SF (LC NX t FN) (LC NX t FN) - 0.999999999 * ∑ k ∈ range Nb, z k^2) := by
    rw [← Qss SF_form FN_t, ← quad_congr fun i hi j hj => GG_eq (okX O hi) (okX O hj)]
    --> ⊢ quad NX AM t = … - 1 / thp * (quad NX (fun i j => GG i j) t - …)
    unfold AM; /-> ⊢ quad NX (fun i j => (if i = j then 1 - 1 / thp * (1000000000 * EF) else 0) - 1 / thp * (GG i j - 0.999999999 * if j ≤ i then ZP i j else ZP j i)) t = … -/ simp only [zp, quad_sub, quad_mul, quad_sum, quad_outer, quad_diagonal, ← mul_sum, ← sq, z]
  have p := O.1.1
  --> p : 0 < thp
  rw [h7]; field_simp; /-> ⊢ (2 * ∑ x ∈ range NX, t x * SF (FN x) r) * thp + ((thp - 1000000000 * EF) * ∑ x ∈ range NX, t x ^ 2 - (SF (LC NX t FN) (LC NX t FN) - 0.999999999 * ∑ x ∈ range Nb, z x ^ 2)) - thp * ∑ x ∈ range NX, t x ^ 2 ≤ thp ^ 2 * SF r r -/ linarith
theorem coreB (H : Atom.Facts) {r} (hr : Trial r) (c : ℕ → ℝ) :
    2 * ∑ A ∈ range 34, (UB A (LC Nb c BF) r - UB A (LC Nb c (BM A)) r) ≤
      ∑ B ∈ range 20, crB B * (∑ b ∈ range Nb, lo B b * c b)^2 + ∑ A ∈ range 34, gam (ty A) * ∫ x, pot A (Bc (ty A)) x * r x^2 := by
  obtain ⟨o1, o2, o3⟩ := O.2.2.2.2.2.1
  --> o1 : ∀ b < Nb, ow b < 20;  o2 : ∀ t < 3, 0 ≤ gam t
  --> o3 : ∀ A < 20, co A < Nb ∧ 0 < gam (ty A) ∧ fa (NX + co A) = A ∧ fl (NX + co A) = 0 ∧ fm (NX + co A) = 0 ∧ fk (NX + co A) = nx (ty A) 0
  have bn (A x) : 0 ≤ pot A (Bc (ty A)) x := GB_nn (fun j hj => ((H.2.1 _ (ty_lt A)).2.2 j hj).2) _
  let w (B A : ℕ) : ℝ := if B = A then 0 else 1
  have e : ∑ A ∈ range 34, (UB A (LC Nb c BF) r - UB A (LC Nb c (BM A)) r) = ∑ B ∈ range 20, (∑ b ∈ range Nb, lo B b * c b) * ∑ A ∈ range 34, w B A * UB A (BF (co B)) r := by
    simp only [Qsl (UB_form _) BF_t hr, Qsl (UB_form _) (BM_t _) hr, ← sum_sub_distrib, sum_mul]
    --> ⊢ ∑ x ∈ range 34, ∑ x_1 ∈ range Nb, (c x_1 * UB x (BF x_1) r - c x_1 * UB x (BM x x_1) r) = ∑ x ∈ range 20, ∑ i ∈ range Nb, lo x i * c i * ∑ A ∈ range 34, w x A * UB A (BF (co x)) r
    rw [sum_comm, sum_comm (s := range 20)]; refine sum_congr rfl fun b hb => ?_
    --> b : ℕ;  hb : b ∈ range Nb
    --> ⊢ ∑ x ∈ range 34, (c b * UB x (BF b) r - c b * UB x (BM x b) r) = ∑ x ∈ range 20, lo x b * c b * …
    rw [sum_eq_single_of_mem (s := range 20) (ow b) (mem_range.2 (o1 b (mr hb))) fun B _ h => by simp [lo, h.symm], mul_sum]
    --> ⊢ … = ∑ i ∈ range 34, lo (ow b) b * c b * (w (ow b) i * UB i (BF (co (ow b))) r)
    refine sum_congr rfl fun A _ => ?_
    --> A : ℕ;  x✝ : A ∈ range 34
    --> ⊢ c b * UB A (BF b) r - c b * UB A (BM A b) r = lo (ow b) b * c b * (w (ow b) A * UB A (BF (co (ow b))) r)
    simp only [BM, Ql (UB_form A) hr (BF_t _) (BF_t _), lo, w, bmu, if_true]; /-> ⊢ c b * UB A (BF b) r - c b * (UB A (BF b) r - (if ow b = A then 0 else lb b) * UB A (BF (co (ow b))) r) = lb b * c b * ((if ow b = A then 0 else 1) * UB A (BF (co (ow b))) r) -/ split_ifs <;> ring
  refine le_trans ?_ (add_le_add le_rfl (sum_le_sum_of_subset_of_nonneg (range_subset_range.2 (by omega : 20 ≤ 34)) fun A _ _ =>
    mul_nonneg (o2 _ (ty_lt A)) (integral_nonneg fun x => mul_nonneg (bn A x) (sq_nonneg _))))
  --> ⊢ … ≤ … + ∑ i ∈ range 20, gam (ty i) * ∫ (x : Space), pot i (Bc (ty i)) x * r x ^ 2
  rw [e, mul_sum, ← sum_add_distrib]; refine sum_le_sum fun B hB => ?_
  --> B : ℕ;  hB : B ∈ range 20
  --> ⊢ 2 * ((∑ b ∈ range Nb, lo B b * c b) * ∑ A ∈ range 34, w B A * UB A (BF (co B)) r) ≤ … + gam (ty B) * ∫ (x : Space), pot B (Bc (ty B)) x * r x ^ 2
  generalize ∑ b ∈ range Nb, lo B b * c b = C
  --> C : ℝ  ⊢ 2 * (C * …) ≤ crB B * C ^ 2 + …
  obtain ⟨-, g, a1, a2, a3, a4⟩ := o3 B (mr hB)
  --> g : 0 < gam (ty B);  a1 : fa (NX + co B) = B;  a2 : fl (NX + co B) = 0;  a3 : fm (NX + co B) = 0
  --> a4 : fk (NX + co B) = nx (ty B) 0
  have eb : BF (co B) = pot B (Bc (ty B)) := by rw [potB_fn H, BF, FN, a1, a2, a3, a4]
  have bt := eb ▸ BF_t (co B)
  --> bt : Trial (pot B (Bc (ty B)))
  have ub := UUB_eq H B; have bn := bn B
  --> ub : ∀ (B_1 C : ℕ), UUB B B_1 C = ∫ (x : Space), pot B (Bc (ty B)) x * (pot B_1 (Uc (ty B_1)) x * pot C (Uc (ty C)) x)
  --> bn : ∀ (x : Space), 0 ≤ pot B (Bc (ty B)) x
  rw [eb]; generalize pot B (Bc (ty B)) = b at *
  --> b : Space → ℝ;  eb : BF (co B) = b;  bt : Trial b
  --> ub : ∀ (B_1 C : ℕ), UUB B B_1 C = ∫ (x : Space), b x * (pot B_1 (Uc (ty B_1)) x * pot C (Uc (ty C)) x)
  --> bn : ∀ (x : Space), 0 ≤ b x
  --> ⊢ 2 * (C * ∑ A ∈ range 34, w B A * UB A b r) ≤ crB B * C ^ 2 + gam (ty B) * ∫ (x : Space), b x * r x ^ 2
  let V (x) := ∑ A ∈ range 34, w B A * pot A (Uc (ty A)) x
  have vt : Tempered V := by simp only [V]; /-> ⊢ Tempered fun x => ∑ A ∈ range 34, w B A * pot A (Uc (ty A)) x -/ fp
  have e1 : ∑ A ∈ range 34, w B A * UB A b r = ∫ x, V x * (b x * r x) := by
    simp only [V, sum_mul, mul_assoc]; rw [isum _ _ fun _ _ => by fp]; /-> ⊢ ∑ A ∈ range 34, w B A * UB A b r = ∑ i ∈ range 34, w B i * ∫ (x : Space), pot i (Uc (ty i)) x * (b x * r x) -/ rfl
  have e2 : crB B = (∫ x, b x * (V x * V x)) / gam (ty B) := by
    rw [crB, ivss _ _ _ _ fun _ _ => by fp]; congr 1; simp only [mul_sum, ub]
    --> ⊢ (∑ x ∈ range 34, ∑ x_1 ∈ range 34, if B = x ∨ B = x_1 then 0 else ∫ (x_2 : Space), b x_2 * (pot x (Uc (ty x)) x_2 * pot x_1 (Uc (ty x_1)) x_2)) = ∑ x ∈ range 34, ∑ i ∈ range 34, w B x * (w B i * ∫ (x_1 : Space), b x_1 * (pot x (Uc (ty x)) x_1 * pot i (Uc (ty i)) x_1))
    refine sum_congr rfl fun A _ => sum_congr rfl fun D _ => ?_
    --> A : ℕ;  x✝¹ : A ∈ range 34;  D : ℕ;  x✝ : D ∈ range 34
    --> ⊢ (if B = A ∨ B = D then 0 else ∫ (x : Space), b x * (pot A (Uc (ty A)) x * pot D (Uc (ty D)) x)) = w B A * (w B D * ∫ (x : Space), b x * (pot A (Uc (ty A)) x * pot D (Uc (ty D)) x))
    by_cases p : B = A <;> by_cases q : B = D <;> simp [w, p, q, eq_comm (a := D)] <;> simp_all only [not_true_eq_false, if_false, if_true]
  rw [e1, e2]; clear_value V
  --> ⊢ 2 * (C * ∫ (x : Space), V x * (b x * r x)) ≤ (∫ (x : Space), b x * (V x * V x)) / gam (ty B) * C ^ 2 + …
  simp only [← integral_const_mul, ← integral_div, ← integral_mul_const]
  --> ⊢ ∫ (a : Space), 2 * (C * (V a * (b a * r a))) ≤ (∫ (a : Space), b a * (V a * V a) / gam (ty B) * C ^ 2) + ∫ (a : Space), gam (ty B) * (b a * r a ^ 2)
  rw [← integral_add (by fp) (by fp)]; refine integral_mono (by fp) (by fp) fun x => ?_
  --> x : Space
  --> ⊢ 2 * (C * (V x * (b x * r x))) ≤ b x * (V x * V x) / gam (ty B) * C ^ 2 + gam (ty B) * (b x * r x ^ 2)
  simp only; field_simp; /-> ⊢ 2 * C * V x * b x * r x * gam (ty B) ≤ b x * (C ^ 2 * V x ^ 2 + r x ^ 2 * gam (ty B) ^ 2) -/ linarith [mul_nonneg (bn x) (sq_nonneg (V x * C - gam (ty B) * r x))]
theorem oneBody (H : Atom.Facts) (P : Part.Facts) {u} (hu : Trial u) :
    0 ≤ (1-hT) * SF u u + ∑ A ∈ range 34, (QB NM A u u - UB A u u) + ∑ k ∈ range NK, SF (mF k) u^2 := by
  obtain ⟨c, r, hr, rfl, o⟩ := proj SF_form (SF_nn O) BF_t Nb u hu
  --> c : ℕ → ℝ;  r : Space → ℝ;  hr : Trial r;  o : ∀ i < Nb, SF (BF i) r = 0;  hu : Trial (LC Nb c BF + r)
  --> ⊢ 0 ≤ (1 - hT) * SF (LC Nb c BF + r) (LC Nb c BF + r) + ∑ A ∈ range 34, (QB NM A (LC Nb c BF + r) (LC Nb c BF + r) - UB A (LC Nb c BF + r) (LC Nb c BF + r)) + ∑ k ∈ range NK, SF (mF k) (LC Nb c BF + r) ^ 2
  have ft := LC_t BF_t Nb c; have pt (A) := LC_t (BM_t A) Nb c
  --> ft : Trial (LC Nb c BF);  pt : ∀ (A : ℕ), Trial (LC Nb c (BM A))
  let z (i) := ∑ b ∈ range Nb, BB b i * c b
  have h1 := psd_schur (A := AM) (B := MS) (C := fun i b => BB b i) O.2.2.2.2.2.2.2.1 (fun i => SF (FN i) r - z i) (fun b => -c b)
  --> h1 : 2 * ∑ i ∈ range NX, ∑ j ∈ range Nb, (SF (FN i) r - z i) * BB j i * -c j ≤ (quad NX AM fun i => SF (FN i) r - z i) + quad Nb MS fun b => -c b
  rw [show quad Nb MS (fun b => -c b) = quad Nb MS c by simp [quad], quad_congr (MS_eq O)] at h1
  --> h1 : … ≤ … + quad Nb ME c
  have mb (k) : ∑ b ∈ range Nb, MB k b * c b = SF (mF k) (LC Nb c BF) := by
    rw [Qsr SF_form BF_t (mF_t k)]; /-> ⊢ ∑ b ∈ range Nb, MB k b * c b = ∑ i ∈ range Nb, c i * SF (mF k) (BF i) -/ exact sum_congr rfl fun b hb => by rw [MB_eq O (mr hb), mul_comm]
  unfold ME at h1
  --> h1 : … ≤ … + quad Nb (fun b c => (1 - hT) * SF (BF b) (BF c) + ∑ A ∈ range 34, (QB NM A (BF b) (BF c) - UB A (BF b) (BF c) - 1 / dlt (ty A) * (UB A (BM A b) (BM A c) - QB FM A (BM A b) (BM A c))) - ∑ B ∈ range 20, crB B * (lo B b * lo B c) + ∑ k ∈ range NK, MB k b * MB k c + ∑ i ∈ range NX, BB b i * BB c i) c
  simp only [quad_add, quad_sub, quad_mul, quad_sum, quad_outer, Qss SF_form BF_t, Qss (NB_form O _) BF_t, Qss (UB_form _) BF_t, Qss (UB_form _) (BM_t _), Qss (FB_form O _) (BM_t _), mb, ← sq] at h1
  --> h1 : … ≤ … + ((1 - hT) * SF (LC Nb c BF) (LC Nb c BF) + ∑ x ∈ range 34, (QB NM x (LC Nb c BF) (LC Nb c BF) - UB x (LC Nb c BF) (LC Nb c BF) - 1 / dlt (ty x) * (UB x (LC Nb c (BM x)) (LC Nb c (BM x)) - QB FM x (LC Nb c (BM x)) (LC Nb c (BM x)))) - ∑ x ∈ range 20, crB x * (∑ i ∈ range Nb, lo x i * c i) ^ 2 + ∑ x ∈ range NK, SF (mF x) (LC Nb c BF) ^ 2 + ∑ x ∈ range NX, (∑ i ∈ range Nb, BB i x * c i) ^ 2)
  have h2 := dual O hr o fun i => SF (FN i) r - z i
  --> h2 : (2 * ∑ i ∈ range NX, (SF (FN i) r - z i) * SF (FN i) r + quad NX AM fun i => SF (FN i) r - z i) - ∑ i ∈ range NX, (SF (FN i) r - z i) ^ 2 ≤ thp * SF r r
  have h3 := coreB O H hr c
  --> h3 : 2 * ∑ A ∈ range 34, (UB A (LC Nb c BF) r - UB A (LC Nb c (BM A)) r) ≤ ∑ B ∈ range 20, crB B * (∑ b ∈ range Nb, lo B b * c b) ^ 2 + ∑ A ∈ range 34, gam (ty A) * ∫ (x : Space), pot A (Bc (ty A)) x * r x ^ 2
  have h4 : ∑ i ∈ range NX, SF (FN i) r * z i = ∑ A ∈ range 34, QB NM A r (LC Nb c BF) - ∑ A ∈ range 34, QB FM A r (LC Nb c (BM A)) + ∑ k ∈ range NK, SF (mF k) r * SF (mF k) (LC Nb c BF) := by
    trans ∑ b ∈ range Nb, c b * ∑ i ∈ range NX, SF (FN i) r * BB b i
    --> ⊢ ∑ i ∈ range NX, SF (FN i) r * z i = ∑ b ∈ range Nb, c b * ∑ i ∈ range NX, SF (FN i) r * BB b i
    · simp only [z, mul_sum]; rw [sum_comm]; /-> ⊢ ∑ y ∈ range Nb, ∑ x ∈ range NX, SF (FN x) r * (BB y x * c y) = ∑ x ∈ range Nb, ∑ i ∈ range NX, c x * (SF (FN i) r * BB x i) -/ sring
    --> ⊢ ∑ b ∈ range Nb, c b * ∑ i ∈ range NX, SF (FN i) r * BB b i = …
    rw [sum_congr rfl fun b hb => by rw [BB_eq O (mr hb) hr]]
    --> ⊢ ∑ b ∈ range Nb, c b * (∑ A ∈ range 34, QB NM A r (BF b) - ∑ A ∈ range 34, QB FM A r (BM A b) + ∑ k ∈ range NK, SF (mF k) r * SF (mF k) (BF b)) = …
    simp only [Qsr (NB_form O _) BF_t hr, Qsr (FB_form O _) (BM_t _) hr, Qsr SF_form BF_t (mF_t _), mul_add, mul_sub, sum_add_distrib, sum_sub_distrib, mul_sum, sum_comm (s := range Nb)]
    --> ⊢ ∑ y ∈ range 34, ∑ x ∈ range Nb, c x * QB NM y r (BF x) - ∑ y ∈ range 34, ∑ x ∈ range Nb, c x * QB FM y r (BM y x) + ∑ y ∈ range NK, ∑ x ∈ range Nb, c x * (SF (mF y) r * SF (mF y) (BF x)) = ∑ x ∈ range 34, ∑ i ∈ range Nb, c i * QB NM x r (BF i) - ∑ x ∈ range 34, ∑ i ∈ range Nb, c i * QB FM x r (BM x i) + ∑ x ∈ range NK, ∑ i ∈ range Nb, SF (mF x) r * (c i * SF (mF x) (BF i))
    congr 1; /-> ⊢ ∑ y ∈ range NK, ∑ x ∈ range Nb, c x * (SF (mF y) r * SF (mF y) (BF x)) = ∑ x ∈ range NK, ∑ i ∈ range Nb, SF (mF x) r * (c i * SF (mF x) (BF i)) -/ sring
  have h5 : 2 * ∑ i ∈ range NX, ∑ b ∈ range Nb, (SF (FN i) r - z i) * BB b i * -c b + 2 * ∑ i ∈ range NX, (SF (FN i) r - z i) * SF (FN i) r + 2 * ∑ i ∈ range NX, SF (FN i) r * z i =
      ∑ i ∈ range NX, (SF (FN i) r - z i)^2 + ∑ i ∈ range NX, (∑ b ∈ range Nb, BB b i * c b)^2 + ∑ A ∈ range 34, Y2 A r := by
    rw [show ∑ A ∈ range 34, Y2 A r = ∑ i ∈ range NX, SF (FN i) r^2 from (regroup O fun A l m k => yS A l m r k^2).symm]
    --> ⊢ … = … + ∑ i ∈ range NX, SF (FN i) r ^ 2
    simp only [mul_sum _ _ (2:ℝ), ← sum_add_distrib]; refine sum_congr rfl fun i _ => ?_
    --> i : ℕ;  x✝ : i ∈ range NX
    --> ⊢ ∑ i_1 ∈ range Nb, 2 * ((SF (FN i) r - z i) * BB i_1 i * -c i_1) + 2 * ((SF (FN i) r - z i) * SF (FN i) r) + 2 * (SF (FN i) r * z i) = (SF (FN i) r - z i) ^ 2 + (∑ b ∈ range Nb, BB b i * c b) ^ 2 + SF (FN i) r ^ 2
    simp only [mul_neg, sum_neg_distrib, mul_assoc, ← mul_sum, z]; /-> ⊢ -(2 * ((SF (FN i) r - ∑ b ∈ range Nb, BB b i * c b) * ∑ i_1 ∈ range Nb, BB i_1 i * c i_1)) + 2 * ((SF (FN i) r - ∑ b ∈ range Nb, BB b i * c b) * SF (FN i) r) + 2 * (SF (FN i) r * ∑ b ∈ range Nb, BB b i * c b) = (SF (FN i) r - ∑ b ∈ range Nb, BB b i * c b) ^ 2 + (∑ b ∈ range Nb, BB b i * c b) ^ 2 + SF (FN i) r ^ 2 -/ ring
  have h6 : SF (LC Nb c BF) r = 0 := by rw [Qsl SF_form BF_t hr]; /-> ⊢ ∑ i ∈ range Nb, c i * SF (BF i) r = 0 -/ exact sum_eq_zero fun b hb => by rw [o b (mr hb), mul_zero]
  generalize LC Nb c BF = φ at *
  --> φ : Space → ℝ;  hu : Trial (φ + r);  ft : Trial φ
  --> mb : ∀ (k : ℕ), ∑ b ∈ range Nb, MB k b * c b = SF (mF k) φ
  --> h1 : … ≤ … + ((1 - hT) * SF φ φ + ∑ x ∈ range 34, (QB NM x φ φ - UB x φ φ - …) - … + ∑ x ∈ range NK, SF (mF x) φ ^ 2 + …)
  --> h3 : 2 * ∑ A ∈ range 34, (UB A φ r - UB A (LC Nb c (BM A)) r) ≤ …
  --> h4 : ∑ i ∈ range NX, SF (FN i) r * z i = ∑ A ∈ range 34, QB NM A r φ - … + ∑ k ∈ range NK, SF (mF k) r * SF (mF k) φ
  --> h6 : SF φ r = 0
  --> ⊢ 0 ≤ (1 - hT) * SF (φ + r) (φ + r) + ∑ A ∈ range 34, (QB NM A (φ + r) (φ + r) - UB A (φ + r) (φ + r)) + ∑ k ∈ range NK, SF (mF k) (φ + r) ^ 2
  have h7 := sum_le_sum (s := range 34) fun A _ => show
      (QB NM A φ φ - UB A φ φ - 1/dlt (ty A) * (UB A (LC Nb c (BM A)) (LC Nb c (BM A)) - QB FM A (LC Nb c (BM A)) (LC Nb c (BM A)))) + 2 * QB NM A r φ + gam (ty A) * (∫ x, pot A (Bc (ty A)) x * r x^2) ≤
      (QB NM A (φ+r) (φ+r) - UB A (φ+r) (φ+r)) + 2 * QB FM A r (LC Nb c (BM A)) + 2 * (UB A φ r - UB A (LC Nb c (BM A)) r) +
      (∫ x, pot A (Wc (ty A)) x * (gradSq r x / 2)) + ep2 (ty A) * (∫ x, r x^2) + Y2 A r by
    have pt := pt A; generalize LC Nb c (BM A) = p at pt
    --> p : Space → ℝ;  pt : Trial p
    --> ⊢ QB NM A φ φ - UB A φ φ - 1 / dlt (ty A) * (UB A p p - QB FM A p p) + 2 * QB NM A r φ + … ≤ ((… + 2 * QB FM A r p + 2 * (UB A φ r - UB A p r) + …) + ep2 (ty A) * ∫ (x : Space), r x ^ 2) + Y2 A r
    have d := H.1.2.2.1 _ (ty_lt A)
    --> d : 0 < dlt (ty A)
    have s (f : Space → ℝ) : ∫ x, pot A (Uc (ty A)) x * f x^2 = UB A f f := by simp only [UB, sq]
    have s' (M : ℕ → ℕ → ℕ → ℕ → ℝ) (f) : QS A (M (ty A)) f = QB M A f f := rfl
    have a := atom1 H A (Tss pt hr (dlt (ty A))); have b := atom3 H A hr
    --> a : QS A (FM (ty A)) (p - dlt (ty A) • r) ≤ ∫ (x : Space), pot A (Uc (ty A)) x * (p - dlt (ty A) • r) x ^ 2
    --> b : ((1 + dlt (ty A)) * ∫ (x : Space), pot A (Uc (ty A)) x * r x ^ 2) + gam (ty A) * ∫ (x : Space), pot A (Bc (ty A)) x * r x ^ 2 ≤ ((∫ (x : Space), pot A (Wc (ty A)) x * (gradSq r x / 2)) + ep2 (ty A) * ∫ (x : Space), r x ^ 2) + dlt (ty A) * QS A (FM (ty A)) r + QS A (NM (ty A)) r + ∑ l ∈ range 6, ∑ m ∈ range (2 * l + 1), ∑ k ∈ range (nx (ty A) l), yS A l m r k ^ 2
    rw [s, s', Qq (UB_form A) pt hr, Qq (FB_form O A) pt hr] at a
    --> a : QB FM A p p - 2 * dlt (ty A) * QB FM A p r + dlt (ty A) ^ 2 * QB FM A r r ≤ UB A p p - 2 * dlt (ty A) * UB A p r + dlt (ty A) ^ 2 * UB A r r
    rw [s, s', s'] at b
    --> b : (1 + dlt (ty A)) * UB A r r + … ≤ … + dlt (ty A) * QB FM A r r + QB NM A r r + …
    have a' : 2 * (UB A p r - QB FM A p r) - dlt (ty A) * (UB A r r - QB FM A r r) ≤ 1/dlt (ty A) * (UB A p p - QB FM A p p) := by field_simp; /-> ⊢ dlt (ty A) * (2 * (UB A p r - QB FM A p r) - dlt (ty A) * (UB A r r - QB FM A r r)) ≤ UB A p p - QB FM A p p -/ linarith
    rw [Qa (NB_form O A) ft hr, Qa (UB_form A) ft hr, (NB_form O A).symm r φ hr ft, (FB_form O A).symm r p hr pt, Y2]; /-> ⊢ … + 2 * QB NM A φ r + … ≤ ((QB NM A φ φ + 2 * QB NM A φ r + QB NM A r r - (UB A φ φ + 2 * UB A φ r + UB A r r) + 2 * QB FM A p r + 2 * (UB A φ r - UB A p r) + …) + ep2 (ty A) * ∫ (x : Space), r x ^ 2) + ∑ l ∈ range 6, ∑ m ∈ range (2 * l + 1), ∑ k ∈ range (nx (ty A) l), yS A l m r k ^ 2 -/ linarith
  simp only [sum_add_distrib, ← mul_sum, ← sum_mul] at h7
  have h8 : ∑ A ∈ range 34, ∫ x, pot A (Wc (ty A)) x * (gradSq r x / 2) ≤ th * ∫ x, gradSq r x / 2 := by
    rw [← integral_finsetSum _ fun _ _ => by fp, ← integral_const_mul]
    --> ⊢ ∫ (a : Space), ∑ i ∈ range 34, pot i (Wc (ty i)) a * (gradSq r a / 2) ≤ ∫ (a : Space), th * (gradSq r a / 2)
    refine integral_mono (by fp) (by fp) fun x => ?_
    --> x : Space  ⊢ ∑ i ∈ range 34, pot i (Wc (ty i)) x * (gradSq r x / 2) ≤ th * (gradSq r x / 2)
    simp only [← sum_mul]; /-> ⊢ (∑ i ∈ range 34, pot i (Wc (ty i)) x) * (gradSq r x / 2) ≤ th * (gradSq r x / 2) -/ exact mul_le_mul_of_nonneg_right (partW H P x) (by have := gs_nn r x; /-> this : 0 ≤ gradSq r x  ⊢ 0 ≤ gradSq r x / 2 -/ positivity)
  have h9 := mul_le_mul_of_nonneg_right O.1.2.2.2 (by positivity : 0 ≤ ∫ x, r x^2)
  --> h9 : (∑ A ∈ range 34, ep2 (ty A)) * ∫ (x : Space), r x ^ 2 ≤ kap * th * ∫ (x : Space), r x ^ 2
  have h10 : ∑ k ∈ range NK, SF (mF k) φ^2 + 2 * ∑ k ∈ range NK, SF (mF k) r * SF (mF k) φ ≤ ∑ k ∈ range NK, SF (mF k) (φ+r)^2 := by
    rw [mul_sum, ← sum_add_distrib]; refine sum_le_sum fun k _ => ?_
    --> k : ℕ;  x✝ : k ∈ range NK
    --> ⊢ SF (mF k) φ ^ 2 + 2 * (SF (mF k) r * SF (mF k) φ) ≤ SF (mF k) (φ + r) ^ 2
    have := SF_form.linear _ (mF_t k) 1 φ r ft hr; rw [one_smul] at this; rw [this]; /-> this : SF (mF k) (φ + r) = 1 * SF (mF k) φ + SF (mF k) r  ⊢ SF (mF k) φ ^ 2 + 2 * (SF (mF k) r * SF (mF k) φ) ≤ (1 * SF (mF k) φ + SF (mF k) r) ^ 2 -/ linarith [sq_nonneg (SF (mF k) r)]
  have h11 := congrArg (th * ·) (SF_self hr)
  --> h11 : th * SF r r = th * ((∫ (x : Space), gradSq r x / 2) + kap * ∫ (x : Space), r x ^ 2)
  rw [thp] at h2; rw [Qa SF_form ft hr, h6]; /-> h2 : … ≤ (1 - th - hT) * SF r r  ⊢ 0 ≤ (1 - hT) * (SF φ φ + 2 * 0 + SF r r) + … + … -/ linarith
end
end PP
end
end

-- Module Ons
def Ons.Facts : Prop :=
  ((∀ «t» : ℕ, «t» < (3 : ℕ) → ((0 : ℝ) < (Numerics.«eH» «t»))) ∧ ((∀ «A» : ℕ, «A» < (34 : ℕ) → ((Numerics.«nZ» «A») = (Numerics.«Zt» (Numerics.«ty» «A»)))) ∧ ((∀ «j» : ℕ, «j» < (Numerics.«NY») → ((0 : ℝ) ≤ (Numerics.«yb» «j»))) ∧ (((0 : ℕ) < (Numerics.«NYM»)) ∧ (((Numerics.«ym» (0 : ℕ)) = (0 : ℝ)) ∧ ((Numerics.«ym» (Numerics.«NYM»)) = (0 : ℝ))))))) ∧
  (∀ «t» : ℕ, «t» < (3 : ℕ) → (∀ «i» : ℕ, «i» < (Numerics.«NP») → ((Numerics.«Bl» «t») ≤ ((Numerics.«Umin» «t» (Numerics.«pm» «i») (Numerics.«pm» («i» + (1 : ℕ))) (0 : ℕ)) + (∑ «k» ∈ Finset.range (8 : ℕ), (min (0 : ℝ) (Numerics.«Umin» «t» (Numerics.«pm» «i») (Numerics.«pm» («i» + (1 : ℕ))) («k» + (1 : ℕ))))))))) ∧
  (∀ «i» : ℕ, «i» < (Numerics.«NYM») → (((0 : ℝ) ≤ (Numerics.«ym» «i»)) ∧ (((0 : ℝ) < (Numerics.«Ylo» «i»)) ∧ ((1 : ℝ) ≤ ((Numerics.«Ylo» «i») * ((Numerics.«Wlo» «i») + (0.00001 : ℝ))))))) ∧
  True
section
noncomputable section
open QM Finset Real Numerics
namespace PP
def KK (n m : ℕ) (r : ℝ) : ℝ := ∑ a ∈ range (nw n), ∑ b ∈ range (nw m), cs n a * cs m b * softCoulomb (kmu n a m b) r
theorem KK_n (n m r) : KK n m r = Kn n m (r^2) := by simp only [KK, Kn, softCoulomb_eq_boys]
theorem KK_pos : PosKernel fun p q : Space × ℕ => KK p.2 q.2 ‖p.1 - q.1‖ := by
  refine ⟨fun p q => ?_, fun n c x => ?_⟩
  --> p q : Space × ℕ  ⊢ KK p.2 q.2 ‖p.1 - q.1‖ = KK q.2 p.2 ‖q.1 - p.1‖
  · simp only [KK, kmu, norm_sub_rev p.1, add_comm (wdt p.2 _)]; rw [sum_comm]; /-> ⊢ ∑ y ∈ range (nw q.2), ∑ x ∈ range (nw p.2), cs p.2 x * cs q.2 y * softCoulomb (1 / √(wdt q.2 y + wdt p.2 x)) ‖q.1 - p.1‖ = ∑ a ∈ range (nw q.2), ∑ b ∈ range (nw p.2), cs q.2 a * cs p.2 b * softCoulomb (1 / √(wdt q.2 a + wdt p.2 b)) ‖q.1 - p.1‖ -/ sring
  --> n : ℕ;  c : Fin n → ℝ;  x : Fin n → Space × ℕ
  --> ⊢ 0 ≤ ∑ i, ∑ j, c i * KK (x i).2 (x j).2 ‖(x i).1 - (x j).1‖ * c j
  · refine ((posKernel_cloud_coulomb (fun p : Space × ℕ × ℕ => p.1) (s := fun p => wdt p.2.1 p.2.2) fun _ => exp_pos _).sum_nonneg
      (univ.sigma fun i => range (nw (x i).2)) (fun p => c p.1 * cs (x p.1).2 p.2) fun p => ((x p.1).1, (x p.1).2, p.2)).trans_eq ?_
    simp only [sum_sigma, KK, kmu, mul_sum, sum_mul]; refine sum_congr rfl fun i _ => ?_
    --> i : Fin n;  x✝ : i ∈ univ
    --> ⊢ ∑ x_1 ∈ range (nw (x i).2), ∑ x_2, ∑ x_3 ∈ range (nw (x x_2).2), c i * cs (x i).2 x_1 * softCoulomb (1 / √(wdt (x i).2 x_1 + wdt (x x_2).2 x_3)) ‖(x i).1 - (x x_2).1‖ * (c x_2 * cs (x x_2).2 x_3) = ∑ x_1, ∑ x_2 ∈ range (nw (x i).2), ∑ i_1 ∈ range (nw (x x_1).2), c i * (cs (x i).2 x_2 * cs (x x_1).2 i_1 * softCoulomb (1 / √(wdt (x i).2 x_2 + wdt (x x_1).2 i_1)) ‖(x i).1 - (x x_1).1‖) * c x_1
    rw [sum_comm]; /-> ⊢ ∑ y, ∑ x_1 ∈ range (nw (x i).2), ∑ x_2 ∈ range (nw (x y).2), c i * cs (x i).2 x_1 * softCoulomb (1 / √(wdt (x i).2 x_1 + wdt (x y).2 x_2)) ‖(x i).1 - (x y).1‖ * (c y * cs (x y).2 x_2) = … -/ sring
theorem KK_min (c m d r0) : Minorant r0 d (fun x => c * KK 3 m x) (Kmin c m d) := by
  simp only [KK, mul_sum, ← mul_assoc c (_ * _)]
  --> ⊢ Minorant r0 d (fun x => ∑ x_1 ∈ range (nw 3), ∑ x_2 ∈ range (nw m), c * (cs 3 x_1 * cs m x_2) * softCoulomb (kmu 3 x_1 m x_2) x) (Kmin c m d)
  exact .sum fun a _ => .sum fun b _ => minorant_soft _ _
def WW (r : ℝ) : ℝ := 1/r - KK 3 3 r + 0.00001
def YF (r : ℝ) : ℝ := ∑ j ∈ range NY, (yh j + yl j) * exp (-yb j * r^2)
theorem WY (S : Ons.Facts) {r} (hr : 0 < r) : 0 < YF r ∧ 1 ≤ YF r * WW r := by
  obtain ⟨⟨-, -, y, n, a, b⟩, -, h, -⟩ := S
  --> y : ∀ j < NY, 0 ≤ yb j;  n : 0 < NYM;  a : ym 0 = 0;  b : ym NYM = 0
  --> h : ∀ i < NYM, 0 ≤ ym i ∧ 0 < Ylo i ∧ 1 ≤ Ylo i * (Wlo i + 1e-5)
  have k : ∀ m, ym m ≤ r ∨ ∃ i < m, ym i ≤ r ∧ r ≤ ym (i+1) := by
    intro m; induction m with
    --> ⊢ ym 0 ≤ r ∨ ∃ i < 0, ym i ≤ r ∧ r ≤ ym (i + 1)
    | zero => exact .inl (a.le.trans hr.le)
    | succ m ih =>
      --> m : ℕ;  ih : ym m ≤ r ∨ ∃ i < m, ym i ≤ r ∧ r ≤ ym (i + 1)
      --> ⊢ ym (m + 1) ≤ r ∨ ∃ i < m + 1, ym i ≤ r ∧ r ≤ ym (i + 1)
      rcases ih with h | ⟨i, p, q⟩
      --> h : ym m ≤ r
      · exact (le_total _ _).imp id fun g => ⟨m, by omega, h, g⟩
      --> i : ℕ;  p : i < m;  q : ym i ≤ r ∧ r ≤ ym (i + 1)
      · exact .inr ⟨i, by omega, q⟩
  obtain ⟨i, hi, p, q⟩ : ∃ i < NYM, ym i ≤ r ∧ (ym (i+1) = 0 ∨ r ≤ ym (i+1)) := by
    rcases k (NYM-1) with h | ⟨i, p, q, s⟩
    --> h : ym (NYM - 1) ≤ r
    · exact ⟨_, by omega, h, .inl (by rwa [Nat.sub_add_cancel n])⟩
    --> i : ℕ;  p : i < NYM - 1;  q : ym i ≤ r;  s : r ≤ ym (i + 1)
    · exact ⟨i, by omega, q, .inr s⟩
  obtain ⟨h0, h1, h2⟩ := h i hi
  --> h0 : 0 ≤ ym i;  h1 : 0 < Ylo i;  h2 : 1 ≤ Ylo i * (Wlo i + 1e-5)
  have u : Ylo i ≤ YF r := (Minorant.sum (n := 9) fun j hj => mgau (yh j + yl j) (y j hj)).le (g := fun k => ym (i+k)) (m := 1)
    (fun k hk => by obtain rfl := Nat.lt_one_iff.1 hk; exact le_rfl) one_pos h0 hr p q
  have v := ((minorant_poles 0 1 (by simp)).add (KK_min (-1) 3 4 _)).le (B := Wlo i) (g := fun k => ym (i+k)) (m := 1)
    (fun k hk => by obtain rfl := Nat.lt_one_iff.1 hk; exact le_rfl) one_pos h0 hr p q
  --> v : Wlo i ≤ 0 / r ^ 2 + 1 / r + -1 * KK 3 3 r
  exact ⟨h1.trans_le u, h2.trans (mul_le_mul u (by simp only [zero_div] at v; unfold WW; linarith) (nonneg_of_mul_nonneg_right (by linarith) h1) (by linarith))⟩
theorem Ub (H : Atom.Facts) (S : Ons.Facts) {A r} (hA : A < 34) (hr : 0 < r) :
    Bl (ty A) ≤ eH (ty A) / r^2 + -nZ A / r + 1 * KK 3 (ty A) r + (1-eta) * GB (ty A) (Uc (ty A)) r := by
  obtain ⟨-, -, -, -, -, a, b, c, -⟩ := H.1
  --> a : 0 < NP;  b : pm 0 = 0;  c : pm NP = 0
  rw [← GB_mul, S.1.2.1 A hA]
  --> ⊢ Bl (ty A) ≤ eH (ty A) / r ^ 2 + -Zt (ty A) / r + 1 * KK 3 (ty A) r + GB (ty A) (fun j => (1 - eta) * Uc (ty A) j) r
  unfold GB
  --> ⊢ Bl (ty A) ≤ … + ∑ j ∈ range NB, (fun j => (1 - eta) * Uc (ty A) j) j * rexp (-be (ty A) j * r ^ 2)
  exact (((minorant_poles _ (-Zt (ty A)) (.inl (S.1.1 _ (ty_lt A)))).add (KK_min 1 (ty A) 8 _)).add (Minorant.sum fun j _ => mgau ((1-eta) * Uc (ty A) j) (be_nn (ty A) j))).le (x := r) (g := pm) (S.2.1 _ (ty_lt A)) a b.ge hr (b.le.trans hr.le) (.inl c)
end PP
end
end

-- Module Pair
def Pair.Facts : Prop :=
  (((0 : ℕ) < (Numerics.«NO»)) ∧ ((∀ «p» : ℕ, «p» < (Numerics.«NO») → (((Numerics.«ol» «p») < (6 : ℕ)) ∧ ((Numerics.«om» «p») < (((2 : ℕ) * (Numerics.«ol» «p»)) + (1 : ℕ))))) ∧ (∀ «a» : ℕ, «a» < ((Numerics.«NO») * (Numerics.«NO»)) → (∀ «k» : ℕ, «k» < (Numerics.«tn» «a») → … (the rest restates the numerics in Lean)
section
noncomputable section
open QM Finset Real Numerics
namespace PP
theorem gmo_int {p} (h : 0 < p) (k) : ∫ x, rg k p x = √(π/p) * gmo k p := by
  have I (n) := (rg_t n h).integrable
  --> I : ∀ (n : ℕ), Integrable (rg n p) volume
  have r (n : ℕ) : ∫ x, rg (n+1) p x = n/(2*p) * ∫ x, rg (n-1) p x := by
    have := integral_eq_zero_of_hasDerivAt_of_integrable (rg_d n p) (((I _).const_mul _).sub ((I _).const_mul _)) (I _)
    --> this : ∫ (x : ℝ), ↑n * rg (n - 1) p x - 2 * p * rg (n + 1) p x = 0
    rw [integral_sub ((I _).const_mul _) ((I _).const_mul _), integral_const_mul, integral_const_mul] at this
    --> this : (↑n * ∫ (a : ℝ), rg (n - 1) p a) - 2 * p * ∫ (a : ℝ), rg (n + 1) p a = 0
    field_simp; /-> ⊢ (∫ (x : ℝ), rg (n + 1) p x) * 2 * p = ↑n * ∫ (x : ℝ), rg (n - 1) p x -/ linarith
  induction k using Nat.twoStepInduction with
  --> ⊢ ∫ (x : ℝ), rg 0 p x = √(π / p) * gmo 0 p
  | zero => rw [gmo]; /-> ⊢ ∫ (x : ℝ), rg 0 p x = √(π / p) * if 0 = 0 then 1 else if 0 = 1 then 0 else ↑(0 - 1) / (2 * p) * gmo (0 - 2) p -/ simpa [rg] using integral_gaussian p
  --> ⊢ ∫ (x : ℝ), rg 1 p x = √(π / p) * gmo 1 p
  | one => rw [gmo, r]; /-> ⊢ ↑0 / (2 * p) * ∫ (x : ℝ), rg (0 - 1) p x = √(π / p) * if 1 = 0 then 1 else if 1 = 1 then 0 else ↑(1 - 1) / (2 * p) * gmo (1 - 2) p -/ simp
  --> n : ℕ;  ih : ∫ (x : ℝ), rg n p x = √(π / p) * gmo n p
  --> a✝ : ∫ (x : ℝ), rg (n + 1) p x = √(π / p) * gmo (n + 1) p
  --> ⊢ ∫ (x : ℝ), rg (n + 2) p x = √(π / p) * gmo (n + 2) p
  | more n ih _ => rw [gmo, r]; simp [ih]; /-> ⊢ (↑n + 1) / (2 * p) * (√(π / p) * gmo n p) = √(π / p) * ((↑n + 1) / (2 * p) * gmo n p) -/ ring
theorem gmo_odd (p k) : k % 2 = 1 → gmo k p = 0 := by
  induction k using Nat.twoStepInduction with
  | zero => simp
  | one => rw [gmo]; simp
  | more n ih _ => intro h; rw [gmo]; simp [ih (by omega)]
theorem J1_int {p q c : ℝ} (hq : 0 < q) (hp : 0 < p - c^2/q) (i j : ℕ) : ∫ x : ℝ, ∫ y : ℝ, x^i * y^j * exp (-p*x^2 - q*y^2 + 2*c*x*y) = J1 i j p q c := by
  have e (x : ℝ) : ∫ y : ℝ, x^i * y^j * exp (-p*x^2 - q*y^2 + 2*c*x*y) = ∑ k ∈ range (j+1), (j.choose k * (c/q)^(j-k) * (√(π/q) * gmo k q)) * rg (i+(j-k)) (p-c^2/q) x := by
    simp only [mul_right_comm _ (√_ * _), ← gmo_int hq]
    --> ⊢ … = ∑ x_1 ∈ range (j + 1), (↑(j.choose x_1) * (c / q) ^ (j - x_1) * ∫ (x : ℝ), rg x_1 q x) * rg (i + (j - x_1)) (p - c ^ 2 / q) x
    simp only [mul_right_comm _ (∫ _, _)]
    --> ⊢ … = ∑ x_1 ∈ range (j + 1), … * … * ∫ (x : ℝ), rg x_1 q x
    rw [← isum _ _ fun k _ => (rg_t k hq).integrable, ← integral_add_right_eq_self _ (c/q*x)]; congr 1; ext y
    --> y : ℝ
    --> ⊢ x ^ i * (y + c / q * x) ^ j * rexp (-p * x ^ 2 - q * (y + c / q * x) ^ 2 + 2 * c * x * (y + c / q * x)) = ∑ i_1 ∈ range (j + 1), ↑(j.choose i_1) * (c / q) ^ (j - i_1) * rg (i + (j - i_1)) (p - c ^ 2 / q) x * rg i_1 q y
    rw [show -p*x^2 - q*(y+c/q*x)^2 + 2*c*x*(y+c/q*x) = -(p-c^2/q)*x^2 + -q*y^2 by field_simp; ring, exp_add, add_pow]
    --> ⊢ (x ^ i * ∑ m ∈ range (j + 1), y ^ m * (c / q * x) ^ (j - m) * ↑(j.choose m)) * (rexp (-(p - c ^ 2 / q) * x ^ 2) * rexp (-q * y ^ 2)) = …
    simp only [mul_sum, sum_mul, rg, mul_pow, pow_add]; /-> ⊢ ∑ i_1 ∈ range (j + 1), x ^ i * (y ^ i_1 * ((c / q) ^ (j - i_1) * x ^ (j - i_1)) * ↑(j.choose i_1)) * … = ∑ i_1 ∈ range (j + 1), … * (x ^ i * x ^ (j - i_1) * rexp (-(p - c ^ 2 / q) * x ^ 2)) * (y ^ i_1 * rexp (-q * y ^ 2)) -/ sring
  simp only [e]; rw [isum _ _ fun k _ => (rg_t _ hp).integrable]; simp only [gmo_int hp, J1, J2]
  --> ⊢ ∑ x ∈ range (j + 1), ↑(j.choose x) * (c / q) ^ (j - x) * (√(π / q) * gmo x q) * (√(π / (p - c ^ 2 / q)) * gmo (i + (j - x)) (p - c ^ 2 / q)) = if (i + j) % 2 = 1 then 0 else √(π / q) * √(π / (p - c ^ 2 / q)) * ∑ k ∈ range (j + 1), if k % 2 = 1 then 0 else ↑(j.choose k) * (c / q) ^ (j - k) * gmo k q * gmo (i + (j - k)) (p - c ^ 2 / q)
  split_ifs with h
  --> h : (i + j) % 2 = 1
  --> ⊢ ∑ x ∈ range (j + 1), ↑(j.choose x) * (c / q) ^ (j - x) * (√(π / q) * gmo x q) * (√(π / (p - c ^ 2 / q)) * gmo (i + (j - x)) (p - c ^ 2 / q)) = 0
  · refine sum_eq_zero fun k hk => ?_
    --> k : ℕ;  hk : k ∈ range (j + 1)
    --> ⊢ ↑(j.choose k) * (c / q) ^ (j - k) * (√(π / q) * gmo k q) * (√(π / (p - c ^ 2 / q)) * gmo (i + (j - k)) (p - c ^ 2 / q)) = 0
    rcases (by have := mr hk; omega : k % 2 = 1 ∨ (i+(j-k)) % 2 = 1) with h | h <;> simp [gmo_odd _ _ h]
  --> h : ¬(i + j) % 2 = 1
  --> ⊢ ∑ x ∈ range (j + 1), ↑(j.choose x) * (c / q) ^ (j - x) * (√(π / q) * gmo x q) * (√(π / (p - c ^ 2 / q)) * gmo (i + (j - x)) (p - c ^ 2 / q)) = √(π / q) * √(π / (p - c ^ 2 / q)) * ∑ k ∈ range (j + 1), if k % 2 = 1 then 0 else ↑(j.choose k) * (c / q) ^ (j - k) * gmo k q * gmo (i + (j - k)) (p - c ^ 2 / q)
  · rw [mul_sum]; refine sum_congr rfl fun k _ => ?_
    --> k : ℕ;  x✝ : k ∈ range (j + 1)
    --> ⊢ ↑(j.choose k) * (c / q) ^ (j - k) * (√(π / q) * gmo k q) * (√(π / (p - c ^ 2 / q)) * gmo (i + (j - k)) (p - c ^ 2 / q)) = √(π / q) * √(π / (p - c ^ 2 / q)) * …
    split_ifs with g
    --> g : k % 2 = 1  ⊢ … = √(π / q) * √(π / (p - c ^ 2 / q)) * 0
    · simp [gmo_odd _ _ g]
    --> g : ¬k % 2 = 1  ⊢ … = √(π / q) * √(π / (p - c ^ 2 / q)) * (… * gmo (i + (j - k)) (p - c ^ 2 / q))
    · ring
def MG (p : ℝ) (A : Space) (a : Fin 3 → ℕ) := gto p A a
def kG (b d : ℝ) (A : Space) (y : Config 2) : ℝ := exp (-b * ‖y 0 - y 1‖^2) * exp (-d * ‖(y 0 - A) + (y 1 - A)‖^2)
theorem kG_t {b d} (hb : 0 ≤ b) (hd : 0 ≤ d) (A) : Tempered (kG b d A) := by unfold kG; /-> ⊢ Tempered fun y => rexp (-b * ‖y 0 - y 1‖ ^ 2) * rexp (-d * ‖y 0 - A + (y 1 - A)‖ ^ 2) -/ fp
theorem tens {f g : Space → ℝ} (hf : Trial f) (hg : Trial g) : Trial fun y : Config 2 => f (y 0) * g (y 1) := by
  simpa using Trial.prod (u := ![f, g]) (Fin.forall_fin_two.2 ⟨hf, hg⟩)
theorem kG_int {p q b d : ℝ} (hp : 0 < p) (hq : 0 < q) (hb : 0 ≤ b) (hd : 0 ≤ d) (A l m) :
    ∫ y, kG b d A y * (gto p A l (y 0) * gto q A m (y 1)) = ∏ k, J1 (l k) (m k) (p+(b+d)) (q+(b+d)) (b-d) := by
  have I : Integrable fun y => kG b d A y * (gto p A l (y 0) * gto q A m (y 1)) := ((tens (trial_gto hp) (trial_gto hq)).tempered_mul (kG_t hb hd A)).integrable
  have mp := (volume_preserving_finTwoArrow Space).symm
  --> mp : MeasurePreserving (⇑MeasurableEquiv.finTwoArrow.symm) volume volume
  rw [← mp.integral_comp']
  --> ⊢ ∫ (x : Space × Space), kG b d A (MeasurableEquiv.finTwoArrow.symm x) * (gto p A l (MeasurableEquiv.finTwoArrow.symm x 0) * gto q A m (MeasurableEquiv.finTwoArrow.symm x 1)) = …
  refine (integral_prod _ ((mp.integrable_comp_emb (MeasurableEquiv.measurableEmbedding _)).2 I)).trans ?_
  --> ⊢ ∫ (x : Space) (y : Space), ((fun y => kG b d A y * (gto p A l (y 0) * gto q A m (y 1))) ∘ ⇑MeasurableEquiv.finTwoArrow.symm) (x, y) = …
  have h : 0 < p+(b+d) - (b-d)^2/(q+(b+d)) := by rw [sub_pos, div_lt_iff₀ (by positivity)]; /-> ⊢ (b - d) ^ 2 < (p + (b + d)) * (q + (b + d)) -/ nlinarith [mul_pos hp hq, mul_nonneg hb hd, mul_nonneg (add_nonneg hb hd) (add_pos hp hq).le]
  simp only [← J1_int (by positivity) h]
  --> ⊢ … = ∏ x, ∫ (x_1 : ℝ) (y : ℝ), x_1 ^ l x * y ^ m x * rexp (-(p + (b + d)) * x_1 ^ 2 - (q + (b + d)) * y ^ 2 + 2 * (b - d) * x_1 * y)
  rw [← HermiteGaussian.integral_prod_coord, ← integral_add_right_eq_self _ A]; congr 1; ext x
  --> x : Space
  --> ⊢ ∫ (y : Space), … (x + A, y) = ∏ k, ∫ (y : ℝ), x.ofLp k ^ l k * y ^ m k * rexp (-(p + (b + d)) * x.ofLp k ^ 2 - (q + (b + d)) * y ^ 2 + 2 * (b - d) * x.ofLp k * y)
  rw [← HermiteGaussian.integral_prod_coord, ← integral_add_right_eq_self _ A]; congr 1; ext y
  --> y : Space
  --> ⊢ … (x + A, y + A) = ∏ k, x.ofLp k ^ l k * y.ofLp k ^ m k * rexp (-(p + (b + d)) * x.ofLp k ^ 2 - (q + (b + d)) * y.ofLp k ^ 2 + 2 * (b - d) * x.ofLp k * y.ofLp k)
  show kG b d A ![x+A, y+A] * (gto p A l (x+A) * gto q A m (y+A)) = _
  --> ⊢ kG b d A ![x + A, y + A] * (gto p A l (x + A) * gto q A m (y + A)) = …
  simp only [kG, gto, Matrix.cons_val_zero, Matrix.cons_val_one, add_sub_cancel_right, add_sub_add_right_eq_sub, PiLp.add_apply, HermiteGaussian.exp_norm_sq, ← prod_mul_distrib, PiLp.sub_apply]
  --> ⊢ ∏ x_1, rexp (-b * (x.ofLp x_1 - y.ofLp x_1) ^ 2) * rexp (-d * (x.ofLp x_1 + y.ofLp x_1) ^ 2) * (x.ofLp x_1 ^ l x_1 * rexp (-p * x.ofLp x_1 ^ 2) * (y.ofLp x_1 ^ m x_1 * rexp (-q * y.ofLp x_1 ^ 2))) = ∏ x_1, x.ofLp x_1 ^ l x_1 * y.ofLp x_1 ^ m x_1 * rexp (-(p + (b + d)) * x.ofLp x_1 ^ 2 - (q + (b + d)) * y.ofLp x_1 ^ 2 + 2 * (b - d) * x.ofLp x_1 * y.ofLp x_1)
  refine prod_congr rfl fun k _ => ?_
  --> k : Fin 3;  x✝ : k ∈ univ
  --> ⊢ rexp (-b * (x.ofLp k - y.ofLp k) ^ 2) * rexp (-d * (x.ofLp k + y.ofLp k) ^ 2) * (x.ofLp k ^ l k * rexp (-p * x.ofLp k ^ 2) * (y.ofLp k ^ m k * rexp (-q * y.ofLp k ^ 2))) = x.ofLp k ^ l k * y.ofLp k ^ m k * rexp (-(p + (b + d)) * x.ofLp k ^ 2 - (q + (b + d)) * y.ofLp k ^ 2 + 2 * (b - d) * x.ofLp k * y.ofLp k)
  rw [show -(p+(b+d))*x k^2 - (q+(b+d))*y k^2 + 2*(b-d)*x k*y k = -b*(x k-y k)^2 + -d*(x k+y k)^2 + -p*x k^2 + -q*y k^2 by ring]
  --> ⊢ … = x.ofLp k ^ l k * y.ofLp k ^ m k * rexp (-b * (x.ofLp k - y.ofLp k) ^ 2 + -d * (x.ofLp k + y.ofLp k) ^ 2 + -p * x.ofLp k ^ 2 + -q * y.ofLp k ^ 2)
  simp only [exp_add]; /-> ⊢ … = x.ofLp k ^ l k * y.ofLp k ^ m k * (rexp (-b * (x.ofLp k - y.ofLp k) ^ 2) * rexp (-d * (x.ofLp k + y.ofLp k) ^ 2) * rexp (-p * x.ofLp k ^ 2) * rexp (-q * y.ofLp k ^ 2)) -/ ring
def IC (A : ℕ) (y : Config 2) : ℝ := ichi (‖(2:ℝ)⁻¹ • (y 0 + y 1) - ctr A‖^2)
def KA (A : ℕ) (y : Config 2) : ℝ := ∑ j ∈ range NY, (yh j + yl j) * ∑ n ∈ range 12, xg n * kG (yb j) (n*cb/4) (ctr A) y
theorem KA_eq (A y) : KA A y = YF ‖y 0 - y 1‖ * IC A y := by
  have e : IC A y = ∑ n ∈ range 12, xg n * exp (-(n*cb/4) * ‖(y 0 - ctr A) + (y 1 - ctr A)‖^2) := by
    simp only [IC, ichi, xg, sum_mul]; rw [sum_comm]; refine sum_congr rfl fun k hk => ?_
    --> k : ℕ;  hk : k ∈ range 12
    --> ⊢ xc k * (1 - rexp (-cb * ‖2⁻¹ • (y 0 + y 1) - ctr A‖ ^ 2)) ^ k = ∑ x ∈ range 12, xc k * ((-1) ^ x * ↑(k.choose x)) * rexp (-(↑x * cb / 4) * ‖y 0 - ctr A + (y 1 - ctr A)‖ ^ 2)
    rw [sub_eq_neg_add (1:ℝ), add_pow, mul_sum, sum_subset (range_subset_range.2 (mr hk : k+1 ≤ 12)) fun n _ h => by
      --> n : ℕ;  x✝ : n ∈ range 12;  h : n ∉ range k.succ
      --> ⊢ xc k * ((-rexp (-cb * ‖2⁻¹ • (y 0 + y 1) - ctr A‖ ^ 2)) ^ n * 1 ^ (k - n) * ↑(k.choose n)) = 0
      rw [Nat.choose_eq_zero_of_lt (by simpa using h)]; /-> ⊢ xc k * ((-rexp (-cb * ‖2⁻¹ • (y 0 + y 1) - ctr A‖ ^ 2)) ^ n * 1 ^ (k - n) * ↑0) = 0 -/ simp]
    --> ⊢ ∑ x ∈ range 12, xc k * ((-…) ^ x * 1 ^ (k - x) * ↑(k.choose x)) = …
    refine sum_congr rfl fun n _ => ?_
    --> n : ℕ;  x✝ : n ∈ range 12
    --> ⊢ xc k * (… ^ n * 1 ^ (k - n) * ↑(k.choose n)) = xc k * ((-1) ^ n * ↑(k.choose n)) * rexp (-(↑n * cb / 4) * ‖y 0 - ctr A + (y 1 - ctr A)‖ ^ 2)
    rw [neg_pow, ← exp_nat_mul, show (n:ℝ) * (-cb * ‖(2:ℝ)⁻¹ • (y 0 + y 1) - ctr A‖^2) = -(n*cb/4) * ‖(y 0 - ctr A) + (y 1 - ctr A)‖^2 by simp [nsq, -ctr_apply]; ring]; /-> ⊢ xc k * ((-1) ^ n * … * 1 ^ (k - n) * ↑(k.choose n)) = xc k * ((-1) ^ n * ↑(k.choose n)) * rexp (-(↑n * cb / 4) * ‖y 0 - ctr A + (y 1 - ctr A)‖ ^ 2) -/ ring
  rw [e, YF, sum_mul_sum]; simp only [KA, kG, mul_sum]; /-> ⊢ ∑ j ∈ range NY, ∑ i ∈ range 12, (yh j + yl j) * (xg i * (rexp (-yb j * ‖y 0 - y 1‖ ^ 2) * rexp (-(↑i * cb / 4) * ‖y 0 - ctr A + (y 1 - ctr A)‖ ^ 2))) = ∑ i ∈ range NY, ∑ j ∈ range 12, (yh i + yl i) * rexp (-yb i * ‖y 0 - y 1‖ ^ 2) * (xg j * rexp (-(↑j * cb / 4) * ‖y 0 - ctr A + (y 1 - ctr A)‖ ^ 2)) -/ sring
def og (A p : ℕ) := pr A (ol p) (om p) (oe p)
theorem og_t (A p) : Trial (og A p) := pr_t _ _ _ _
theorem TH_eq (t c b) : TH t c b = ∑ k ∈ range (tn b), tv t b k * H4s t (c/NO) (ti b k/NO) (c%NO) (ti b k%NO) := by
  unfold TH; split_ifs with h
  --> h : ∑ k ∈ range (tn b), Hz t c (ti b k) = 0
  --> ⊢ 0 = ∑ k ∈ range (tn b), tv t b k * H4s t (c / NO) (ti b k / NO) (c % NO) (ti b k % NO)
  · refine (sum_eq_zero fun k hk => ?_).symm
    --> k : ℕ;  hk : k ∈ range (tn b)  ⊢ tv t b k * H4s t (c / NO) (ti b k / NO) (c % NO) (ti b k % NO) = 0
    have := sum_eq_zero_iff.1 h k hk; unfold Hz at this; split_ifs at this with g; /-> g : par (c / NO) (ti b k / NO) (c % NO) (ti b k % NO) ≠ 0 ∧ H4s t (c / NO) (ti b k / NO) (c % NO) (ti b k % NO) = 0;  this : 0 = 0 -/ simp [g.2]
  --> h : ¬∑ k ∈ range (tn b), Hz t c (ti b k) = 0
  --> ⊢ … = ∑ k ∈ range (tn b), tv t b k * H4s t (c / NO) (ti b k / NO) (c % NO) (ti b k % NO)
  · rfl
theorem MP_eq (t a b) : MP t a b = ∑ k ∈ range (tn a), tv t a k * ((if ti a k = b then 2 else 0) - TH t (ti a k) b) := by
  unfold MP; split_ifs with h
  --> h : ∑ k ∈ range (tn a), Tz t b (ti a k) = 0
  --> ⊢ 0 = ∑ k ∈ range (tn a), tv t a k * ((if ti a k = b then 2 else 0) - TH t (ti a k) b)
  · refine (sum_eq_zero fun k hk => ?_).symm
    --> k : ℕ;  hk : k ∈ range (tn a)  ⊢ tv t a k * ((if ti a k = b then 2 else 0) - TH t (ti a k) b) = 0
    have := sum_eq_zero_iff.1 h k hk; unfold Tz at this; split_ifs at this with g; /-> g : Hz t (ti a k) b = 0 ∧ ti a k ≠ b ∧ TH t (ti a k) b = 0;  this : 0 = 0 -/ simp [g.2.1, g.2.2]
  --> h : ¬∑ k ∈ range (tn a), Tz t b (ti a k) = 0
  --> ⊢ … = ∑ k ∈ range (tn a), tv t a k * ((if ti a k = b then 2 else 0) - TH t (ti a k) b)
  · rfl
structure LF : Prop where
  H : Atom.Facts
  P : Part.Facts
  O : One.Facts
  S : Ons.Facts
  R : Pair.Facts
def WA (A : ℕ) (y : Config 2) : ℝ := WW ‖y 0 - y 1‖ * (IC A y)⁻¹
def g2 (A a : ℕ) (y : Config 2) : ℝ := og A (a/NO) (y 0) * og A (a%NO) (y 1)
theorem g2_t (A a) : Trial (g2 A a) := tens (og_t _ _) (og_t _ _)
theorem WW_w {N} (i j : Fin N) : Weight fun x : Config N => WW ‖x i - x j‖ := by unfold WW KK; /-> ⊢ Weight fun x => 1 / ‖x i - x j‖ - ∑ a ∈ range (nw 3), ∑ b ∈ range (nw 3), cs 3 a * cs 3 b * softCoulomb (kmu 3 a 3 b) ‖x i - x j‖ + 1e-5 -/ fp
section
variable (L : LF)
include L
theorem IC_slow {N} (A) (i j : Fin N) : Slow fun x : Config N => (IC A ![x i, x j])⁻¹ := by
  obtain ⟨a, b, c⟩ := L.P.1
  --> a : 0 < cb;  b : 0 < xc 0;  c : ∀ k < 12, 0 ≤ xc k
  refine (Tempered.inv (a := xc 0) ?_ b fun x => ?_).slow
  --> ⊢ Tempered fun x => IC A ![x i, x j]
  · simp only [IC, ichi, Matrix.cons_val_zero, Matrix.cons_val_one]; have := a.le; /-> this : 0 ≤ cb  ⊢ Tempered fun x => ∑ k ∈ range 12, xc k * (1 - rexp (-cb * ‖2⁻¹ • (x i + x j) - ctr A‖ ^ 2)) ^ k -/ fp
  --> x : Config N  ⊢ xc 0 ≤ IC A ![x i, x j]
  · have : 0 ≤ 1 - exp (-cb*‖(2:ℝ)⁻¹ • (x i + x j) - ctr A‖^2) := by simp; /-> ⊢ 0 ≤ cb * ‖2⁻¹ • x i + 2⁻¹ • x j - ctr A‖ ^ 2 -/ positivity
    exact le_trans (by simp) (single_le_sum (fun k hk => mul_nonneg (c k (mr hk)) (pow_nonneg this k)) (by simp : 0 ∈ range 12))
theorem WA_w {N} (A) (i j : Fin N) : Weight fun x : Config N => WA A ![x i, x j] := (WW_w i j).mul_slow (IC_slow L A i j)
theorem kt {j} (hj : j ∈ range NY) (n : ℕ) (A) : Tempered (kG (yb j) (n*cb/4) A) := kG_t (L.S.1.2.2.1 j (mr hj)) (by have := L.P.1.1; positivity) A
theorem KA_t (A) : Tempered (KA A) := Tempered.sum _ fun _ hj => (Tempered.const _).mul (Tempered.sum _ fun n _ => (Tempered.const _).mul (kt L hj n _))
theorem J3_eq (A P Q l m) : ∫ y, KA A y * (gto (al (ty A) (ea P) + al (ty A) (eb P)) (ctr A) l (y 0) * gto (al (ty A) (ea Q) + al (ty A) (eb Q)) (ctr A) m (y 1)) = J3 (ty A) P Q (l 0) (m 0) (l 1) (m 1) (l 2) (m 2) := by
  have p (P) := add_pos (al_pos (ty A) (ea P)) (al_pos (ty A) (eb P))
  --> p : ∀ (P : ℕ), 0 < al (ty A) (ea P) + al (ty A) (eb P)
  have I {j} (hj : j ∈ range NY) (n) := ((tens (trial_gto (A := ctr A) (l := l) (p P)) (trial_gto (A := ctr A) (l := m) (p Q))).tempered_mul (kt L hj n (ctr A))).integrable
  --> I : ∀ {j : ℕ}, j ∈ range NY → ∀ (n : ℕ), Integrable (fun x => kG (yb j) (↑n * cb / 4) (ctr A) x * (gto (al (ty A) (ea P) + al (ty A) (eb P)) (ctr A) l (x 0) * gto (al (ty A) (ea Q) + al (ty A) (eb Q)) (ctr A) m (x 1))) volume
  have z (c : Prop) [Decidable c] (x : ℝ) (h : c → x = 0) : (if c then 0 else x) = x := by split_ifs with g; exact (h g).symm; /-> g : ¬c  ⊢ x = x -/ rfl
  rw [J3, z _ _ (by rintro (h | h | h) <;> simp only [JT, J1, h, if_true, mul_zero, zero_mul, sum_const_zero])]
  --> ⊢ … = ∑ y ∈ range NY, (yh y + yl y) * ∑ n ∈ range 12, xg n * (JT (ty A) P Q (l 0) (m 0) y n * JT (ty A) P Q (l 1) (m 1) y n * JT (ty A) P Q (l 2) (m 2) y n)
  simp only [KA, sum_mul, mul_assoc (yh _ + _), mul_assoc (xg _)]
  --> ⊢ ∫ (y : Config 2), ∑ x ∈ range NY, (yh x + yl x) * ∑ x_1 ∈ range 12, xg x_1 * (kG (yb x) (↑x_1 * cb / 4) (ctr A) y * …) = …
  rw [isum _ _ fun j hj => integrable_finsetSum _ fun n _ => (I hj n).const_mul _]
  --> ⊢ ∑ i ∈ range NY, (yh i + yl i) * ∫ (x : Config 2), ∑ i_1 ∈ range 12, xg i_1 * (kG (yb i) (↑i_1 * cb / 4) (ctr A) x * (gto … (ctr A) l (x 0) * gto … (ctr A) m (x 1))) = …
  refine sum_congr rfl fun j hj => ?_
  --> j : ℕ;  hj : j ∈ range NY
  --> ⊢ (yh j + yl j) * ∫ (x : Config 2), ∑ i ∈ range 12, xg i * (kG (yb j) (↑i * cb / 4) (ctr A) x * …) = (yh j + yl j) * ∑ n ∈ range 12, xg n * (JT (ty A) P Q (l 0) (m 0) j n * JT (ty A) P Q (l 1) (m 1) j n * JT (ty A) P Q (l 2) (m 2) j n)
  rw [isum _ _ fun n _ => I hj n]; congr! 3 with n
  --> n : ℕ;  a✝ : n ∈ range 12
  --> ⊢ ∫ (x : Config 2), kG (yb j) (↑n * cb / 4) (ctr A) x * … = … * JT (ty A) P Q (l 2) (m 2) j n
  rw [kG_int (p P) (p Q) (L.S.1.2.2.1 j (mr hj)) (by have := L.P.1.1; positivity), Fin.prod_univ_three]; rfl
theorem og_eq {p} (hp : p < NO) (A x) : og A p x = ∑ u ∈ range (onm p), occ p u * gto (al (ty A) (oe p)) (ctr A) (fun k => opw p u k) x :=
  pr_gto (L.R.1.2.1 p hp).1 (L.R.1.2.1 p hp).2 _ _ _
theorem og_mul {p r} (hp : p < NO) (hr : r < NO) (A x) : og A p x * og A r x = ∑ u ∈ range (onm p) ×ˢ range (onm r), (occ p u.1 * occ r u.2) *
    gto (al (ty A) (ea (pe p r)) + al (ty A) (eb (pe p r))) (ctr A) (fun k => opw p u.1 k + opw r u.2 k) x := by
  rw [og_eq L hp, og_eq L hr, sum_mul_sum, sum_product]
  --> ⊢ ∑ i ∈ range (onm p), ∑ j ∈ range (onm r), occ p i * gto (al (ty A) (oe p)) (ctr A) (fun k => opw p i ↑k) x * (occ r j * gto (al (ty A) (oe r)) (ctr A) (fun k => opw r j ↑k) x) = ∑ x_1 ∈ range (onm p), ∑ y ∈ range (onm r), occ p (x_1, y).1 * occ r (x_1, y).2 * gto … (ctr A) (fun k => opw p (x_1, y).1 ↑k + opw r (x_1, y).2 ↑k) x
  rcases L.R.2.1 p hp r hr with ⟨a, b⟩ | ⟨a, b⟩ <;> simp only [a, b, gto, pow_add, prod_mul_distrib, neg_add, add_mul, exp_add] <;> sring
theorem H4_eq {p q r s} (hp : p < NO) (hr : r < NO) (hq : q < NO) (hs : s < NO) (A) :
    H4s (ty A) p r q s = ∫ y, KA A y * ((og A p (y 0) * og A r (y 0)) * (og A q (y 1) * og A s (y 1))) := by
  have m (p r x) : og A p x * og A r x = og A (max p r) x * og A (min p r) x := by rcases le_total p r with h | h <;> simp [h, mul_comm]
  simp only [m p r, m q s]
  --> ⊢ H4s (ty A) p r q s = ∫ (y : Config 2), KA A y * (og A (max p r) (y 0) * og A (min p r) (y 0) * (og A (max q s) (y 1) * og A (min q s) (y 1)))
  rw [H4s, H4, if_pos ⟨min_le_max, min_le_max⟩]
  simp only [og_mul L (max_lt hp hr) (min_lt_of_left_lt hp), og_mul L (max_lt hq hs) (min_lt_of_left_lt hq)]
  have z (k : ℝ) (s : Finset (ℕ × ℕ)) (c f : ℕ × ℕ → ℝ) (g : ℝ) : k * ((∑ i ∈ s, c i * f i) * g) = (∑ i ∈ s, c i * (k * f i)) * g := by
    rw [← mul_assoc, mul_sum]; congr 1; /-> ⊢ ∑ i ∈ s, k * (c i * f i) = ∑ i ∈ s, c i * (k * f i) -/ sring
  simp only [z]
  rw [iss]
  · simp only [mul_assoc (KA A _), J3_eq L, sum_product, mul_sum, Fin.val_zero, Fin.val_one, Fin.val_two]; sring
  --> ⊢ ∀ (i j : ℕ × ℕ), Integrable (fun x => KA A x * gto (al (ty A) (ea (pe (max p r) (min p r))) + al (ty A) (eb (pe (max p r) (min p r)))) (ctr A) (fun k => opw (max p r) i.1 ↑k + opw (min p r) i.2 ↑k) (x 0) * gto (al (ty A) (ea (pe (max q s) (min q s))) + al (ty A) (eb (pe (max q s) (min q s)))) (ctr A) (fun k => opw (max q s) j.1 ↑k + opw (min q s) j.2 ↑k) (x 1)) volume
  · intro i j; simp only [mul_assoc]
    --> i j : ℕ × ℕ  ⊢ Integrable (fun x => KA A x * (… * …)) volume
    exact ((tens (trial_gto (add_pos (al_pos _ _) (al_pos _ _))) (trial_gto (add_pos (al_pos _ _) (al_pos _ _)))).tempered_mul (KA_t L A)).integrable
theorem SO_eq {p q} (hp : p < NO) (hq : q < NO) (A) : ∫ x, og A p x * og A q x = SO (ty A) p q := by
  have a := al_pos (ty A) (oe p); have b := al_pos (ty A) (oe q)
  --> a : 0 < al (ty A) (oe p);  b : 0 < al (ty A) (oe q)
  simp only [og_eq L hp, og_eq L hq]; rw [iss _ _ _ _ fun _ _ => by fp]
  --> ⊢ ∑ i ∈ range (onm p), occ p i * ∑ j ∈ range (onm q), occ q j * ∫ (x : Space), gto (al (ty A) (oe p)) (ctr A) (fun k => opw p i ↑k) x * gto (al (ty A) (oe q)) (ctr A) (fun k => opw q j ↑k) x = SO (ty A) p q
  simp only [gto_overlap (add_pos a b), SO, prod_range, qm_overlap, qm_product, sub_self]
theorem pairProj (A) {u : Config 2 → ℝ} (hu : Test u) : ∑ a ∈ range (NO*NO), ∑ b ∈ range (NO*NO), MP (ty A) a b * ((∫ y, g2 A a y * u y) * ∫ y, g2 A b y * u y) ≤ ∫ y, WA A y * u y^2 := by
  obtain ⟨n0, -, tl⟩ := L.R.1
  --> n0 : 0 < NO;  tl : ∀ a < NO * NO, ∀ k < tn a, ti a k < NO * NO
  have gt := g2_t A; have kt := KA_t L A; have ww : Weight (WA A) := WA_w L A (0 : Fin 2) 1
  --> gt : ∀ (a : ℕ), Trial (g2 A a);  kt : Tempered (KA A)
  let c (a) := ∫ y, g2 A a y * u y
  let I := (range (NO*NO)).sigma fun a => range (tn a)
  let G (y) := ∑ p ∈ I, (c p.1 * tv (ty A) p.1 p.2) * g2 A (ti p.1 p.2) y
  have Gt : Trial G := Trial.sum _ fun _ _ => (gt _).tempered_mul (.const _)
  have e1 : ∫ y, G y * u y = ∑ p ∈ I, (c p.1 * tv (ty A) p.1 p.2) * c (ti p.1 p.2) := by
    simp only [G, sum_mul, mul_assoc (c _ * _)]; /-> ⊢ ∫ (y : Config 2), ∑ x ∈ I, c x.fst * tv (ty A) x.fst x.snd * (g2 A (ti x.fst x.snd) y * u y) = … -/ exact isum _ _ fun p _ => (hu.trial.tempered_mul (gt _).tempered).integrable
  have e2 : ∫ y, KA A y * G y * G y = ∑ p ∈ I, (c p.1 * tv (ty A) p.1 p.2) * ∑ q ∈ I, (c q.1 * tv (ty A) q.1 q.2) * ∫ y, KA A y * g2 A (ti p.1 p.2) y * g2 A (ti q.1 q.2) y := by
    rw [← iss _ _ _ _ fun p q => ((gt _).tempered_mul (kt.mul (gt _).tempered)).integrable]; congr 1; ext y; congr 1; rw [mul_sum]; /-> y : Config 2  ⊢ ∑ i ∈ I, KA A y * (c i.fst * tv (ty A) i.fst i.snd * g2 A (ti i.fst i.snd) y) = ∑ i ∈ I, c i.fst * tv (ty A) i.fst i.snd * (KA A y * g2 A (ti i.fst i.snd) y) -/ sring
  trans 2 * (∫ y, G y * u y) - ∫ y, KA A y * G y * G y
  --> ⊢ … ≤ (2 * ∫ (y : Config 2), G y * u y) - ∫ (y : Config 2), KA A y * G y * G y
  · rw [e1, e2, mul_sum, ← sum_sub_distrib, sum_sigma]; refine (sum_congr rfl fun a ha => ?_).le
    --> a : ℕ;  ha : a ∈ range (NO * NO)
    --> ⊢ … = ∑ s ∈ range (tn a), (2 * (c ⟨a, s⟩.fst * tv (ty A) ⟨a, s⟩.fst ⟨a, s⟩.snd * c (ti ⟨a, s⟩.fst ⟨a, s⟩.snd)) - c ⟨a, s⟩.fst * tv (ty A) ⟨a, s⟩.fst ⟨a, s⟩.snd * ∑ q ∈ I, c q.fst * tv (ty A) q.fst q.snd * ∫ (y : Config 2), KA A y * g2 A (ti ⟨a, s⟩.fst ⟨a, s⟩.snd) y * g2 A (ti q.fst q.snd) y)
    simp only [MP_eq, sum_mul]; rw [sum_comm]; refine sum_congr rfl fun k hk => ?_
    --> k : ℕ;  hk : k ∈ range (tn a)
    --> ⊢ ∑ x ∈ range (NO * NO), tv (ty A) a k * ((if ti a k = x then 2 else 0) - TH (ty A) (ti a k) x) * ((∫ (y : Config 2), g2 A a y * u y) * ∫ (y : Config 2), g2 A x y * u y) = 2 * (c a * tv (ty A) a k * c (ti a k)) - c a * tv (ty A) a k * ∑ x ∈ I, c x.fst * tv (ty A) x.fst x.snd * ∫ (y : Config 2), KA A y * g2 A (ti a k) y * g2 A (ti x.fst x.snd) y
    have h := tl a (mr ha) k (mr hk)
    --> h : ti a k < NO * NO
    simp only [mul_sub, sub_mul, sum_sub_distrib]; congr 1
    --> ⊢ ∑ x ∈ range (NO * NO), (tv (ty A) a k * if ti a k = x then 2 else 0) * … = …
    · simp [h, c]; /-> ⊢ tv (ty A) a k * 2 * ((∫ (y : Config 2), g2 A a y * u y) * ∫ (y : Config 2), g2 A (ti a k) y * u y) = 2 * ((∫ (y : Config 2), g2 A a y * u y) * tv (ty A) a k * ∫ (y : Config 2), g2 A (ti a k) y * u y) -/ ring
    --> ⊢ ∑ x ∈ range (NO * NO), tv (ty A) a k * TH (ty A) (ti a k) x * … = …
    simp only [I, sum_sigma, TH_eq, mul_sum, sum_mul]; refine sum_congr rfl fun b hb => sum_congr rfl fun n hn => ?_
    --> b : ℕ;  hb : b ∈ range (NO * NO);  n : ℕ;  hn : n ∈ range (tn b)
    --> ⊢ tv (ty A) a k * (tv (ty A) b n * H4s (ty A) (ti a k / NO) (ti b n / NO) (ti a k % NO) (ti b n % NO)) * ((∫ (y : Config 2), g2 A a y * u y) * ∫ (y : Config 2), g2 A b y * u y) = c a * tv (ty A) a k * (c b * tv (ty A) b n * ∫ (y : Config 2), KA A y * g2 A (ti a k) y * g2 A (ti b n) y)
    rw [H4_eq L (Nat.div_lt_of_lt_mul h) (Nat.div_lt_of_lt_mul (tl b (mr hb) n (mr hn))) (Nat.mod_lt _ n0) (Nat.mod_lt _ n0)]
    --> ⊢ tv (ty A) a k * (tv (ty A) b n * ∫ (y : Config 2), KA A y * (og A (ti a k / NO) (y 0) * og A (ti b n / NO) (y 0) * (og A (ti a k % NO) (y 1) * og A (ti b n % NO) (y 1)))) * … = …
    have e (a b y) : KA A y * ((og A (a/NO) (y 0) * og A (b/NO) (y 0)) * (og A (a%NO) (y 1) * og A (b%NO) (y 1))) = KA A y * g2 A a y * g2 A b y := by unfold g2; /-> ⊢ … = KA A y * (og A (a / NO) (y 0) * og A (a % NO) (y 1)) * (og A (b / NO) (y 0) * og A (b % NO) (y 1)) -/ ring
    simp only [e, c]; /-> ⊢ tv (ty A) a k * (tv (ty A) b n * …) * ((∫ (y : Config 2), g2 A a y * u y) * ∫ (y : Config 2), g2 A b y * u y) = (∫ (y : Config 2), g2 A a y * u y) * tv (ty A) a k * ((∫ (y : Config 2), g2 A b y * u y) * tv (ty A) b n * ∫ (y : Config 2), KA A y * g2 A (ti a k) y * g2 A (ti b n) y) -/ ring
  --> ⊢ (2 * ∫ (y : Config 2), G y * u y) - ∫ (y : Config 2), KA A y * G y * G y ≤ ∫ (y : Config 2), WA A y * u y ^ 2
  clear e1 e2; clear_value G
  rw [← integral_const_mul, ← integral_sub (by fp) (by fp)]; refine integral_mono_ae (by fp) (by fp) ?_
  --> ⊢ (fun a => 2 * (G a * u a) - KA A a * G a * G a) ≤ᵐ[volume] fun y => WA A y * u y ^ 2
  filter_upwards [ae_distinct] with y hy
  --> y : Config 2;  hy : ∀ (i j : Fin 2), i ≠ j → y i ≠ y j
  --> ⊢ 2 * (G y * u y) - KA A y * G y * G y ≤ WA A y * u y ^ 2
  obtain ⟨a, b⟩ := WY L.S (norm_sub_pos_iff.2 (hy 0 1 (by simp)))
  --> a : 0 < YF ‖y 0 - y 1‖;  b : 1 ≤ YF ‖y 0 - y 1‖ * WW ‖y 0 - y 1‖
  have i : 0 < IC A y := ichi_pos L.P (sq_nonneg _)
  simp only [KA_eq, WA]; refine le_of_mul_le_mul_left ?_ (mul_pos a i)
  --> ⊢ YF ‖y 0 - y 1‖ * IC A y * (2 * (G y * u y) - YF ‖y 0 - y 1‖ * IC A y * G y * G y) ≤ YF ‖y 0 - y 1‖ * IC A y * (WW ‖y 0 - y 1‖ * (IC A y)⁻¹ * u y ^ 2)
  rw [show YF ‖y 0 - y 1‖ * IC A y * (WW ‖y 0 - y 1‖ * (IC A y)⁻¹ * u y^2) = YF ‖y 0 - y 1‖ * WW ‖y 0 - y 1‖ * u y^2 by field_simp]
  --> ⊢ … ≤ YF ‖y 0 - y 1‖ * WW ‖y 0 - y 1‖ * u y ^ 2
  linarith [sq_nonneg (YF ‖y 0 - y 1‖ * IC A y * G y - u y), mul_le_mul_of_nonneg_right b (sq_nonneg (u y))]
end
end PP
end
end

-- Module Low
def Low.Facts : Prop :=
  ((-(900 : ℝ)) ≤ (Numerics.«Elow»)) ∧
  True
section
noncomputable section
open QM Finset Real Numerics
namespace PP
open Fock
def S4 (f : ℕ → ℕ → ℕ → ℕ → ℝ) := ∑ p ∈ range NO, ∑ q ∈ range NO, ∑ r ∈ range NO, ∑ s ∈ range NO, f p q r s
theorem sw1 (f) : S4 f = S4 fun p q r s => f q p r s := sum_comm
theorem sw2 (f) : S4 f = S4 fun p q r s => f p r q s := sum_congr rfl fun _ _ => sum_comm
theorem sw3 (f) : S4 f = S4 fun p q r s => f p q s r := sum_congr rfl fun _ _ => sum_congr rfl fun _ _ => sum_comm
theorem S4_add (f g) : S4 f + S4 g = S4 fun p q r s => f p q r s + g p q r s := by simp only [S4, sum_add_distrib]
theorem S4_c {f g : ℕ → ℕ → ℕ → ℕ → ℝ} (h : ∀ p < NO, ∀ q < NO, ∀ r < NO, ∀ s < NO, f p q r s = g p q r s) : S4 f = S4 g :=
  sum_congr rfl fun p a => sum_congr rfl fun q b => sum_congr rfl fun r c => sum_congr rfl fun s d => h p (mr a) q (mr b) r (mr c) s (mr d)
theorem S4_dm (f) : ∑ a ∈ range (NO*NO), ∑ b ∈ range (NO*NO), f (a/NO) (a%NO) (b/NO) (b%NO) = S4 f := by
  rw [sum_range_div_mod NO NO fun p q => ∑ b ∈ range (NO*NO), f p q (b/NO) (b%NO)]
  --> ⊢ ∑ i ∈ range NO, ∑ j ∈ range NO, ∑ b ∈ range (NO * NO), f i j (b / NO) (b % NO) = S4 f
  exact sum_congr rfl fun p _ => sum_congr rfl fun q _ => sum_range_div_mod _ _ _
theorem ixdm (a) : ix (a/NO) (a%NO) = a := Nat.div_add_mod' _ _
def Gr (F : ℕ → ℕ → ℕ → ℕ → ℝ) : Prop := ∀ Z : ℕ → ℕ → ℕ → ℕ → ℝ, psd (NO*NO) (fun a b => Z (a/NO) (a%NO) (b/NO) (b%NO)) → 0 ≤ S4 fun p q r s => Z p q r s * F p q r s
theorem Gr.i (v : ℕ → ℕ → Fock) : Gr fun p q r s => inner ℝ (v p q) (v r s) := fun Z h => by
  --> ⊢ 0 ≤ S4 fun p q r s => Z p q r s * (fun p q r s => inner ℝ (v p q) (v r s)) p q r s
  rw [← S4_dm]; /-> ⊢ 0 ≤ ∑ a ∈ range (NO * NO), ∑ b ∈ range (NO * NO), Z (a / NO) (a % NO) (b / NO) (b % NO) * … (a / NO) (a % NO) (b / NO) (b % NO) -/ exact Fock.sum_inner_nonneg h fun a => v (a/NO) (a%NO)
theorem Gr.add {F G} (a : Gr F) (b : Gr G) : Gr fun p q r s => F p q r s + G p q r s := fun Z h => by
  --> ⊢ 0 ≤ S4 fun p q r s => Z p q r s * (fun p q r s => F p q r s + G p q r s) p q r s
  simpa only [S4_add, mul_add] using add_nonneg (a Z h) (b Z h)
theorem Gr.c {F G : ℕ → ℕ → ℕ → ℕ → ℝ} (a : Gr F) (h : ∀ p < NO, ∀ q < NO, ∀ r < NO, ∀ s < NO, F p q r s = G p q r s) : Gr G := fun Z z =>
  (a Z z).trans_eq (S4_c fun p a q b r c s d => by rw [h p a q b r c s d])
theorem Gr.use {F} (a : Gr F) {Z : ℕ → ℕ → ℝ} (h : psd (NO*NO) Z) : 0 ≤ S4 fun p q r s => Z (ix p q) (ix r s) * F p q r s :=
  a _ (by simpa only [ixdm] using h)
theorem sos (L : LF) {t} (ht : t < 2) (a c : ℕ → ℕ → Module.End ℝ Fock) (Ψ : Fock) (n1 : inner ℝ Ψ Ψ = 1)
    (ad : ∀ s p u w, inner ℝ (c s p u) w = inner ℝ u (a s p w)) (aa : ∀ s p z q u, a s p (a z q u) = -a z q (a s p u))
    (ac : ∀ s z p q u, p < NO → q < NO → a s p (c z q u) = (if s = z then SO t p q else 0) • u - c z q (a s p u)) :
    EZ t + ∑ p ∈ range NO, ∑ q ∈ range NO, UI t p q * (∑ σ ∈ range 2, inner ℝ (a σ p Ψ) (a σ q Ψ)) ≤
      S4 fun p q r s => MP t (ix p q) (ix r s) / 2 * ∑ σ ∈ range 2, ∑ τ ∈ range 2, inner ℝ (a τ q (a σ p Ψ)) (a τ s (a σ r Ψ)) := by
  have ad' (s p u w) : inner ℝ w (c s p u) = inner ℝ (a s p w) u := by rw [real_inner_comm, ad, real_inner_comm]
  let g (p q) := ∑ σ ∈ range 2, inner ℝ (a σ p Ψ) (a σ q Ψ)
  let A (p q r s) := ∑ σ ∈ range 2, ∑ τ ∈ range 2, inner ℝ (a τ q (a σ p Ψ)) (a τ s (a σ r Ψ))
  have s2 (f : ℕ → ℝ) : ∑ i ∈ range 2, f i = f 0 + f 1 := by simp [sum_range_succ]
  have cG (σ τ σ' τ' p q r s) (hq : q < NO) (hs : s < NO) : inner ℝ (c τ q (a σ p Ψ)) (c τ' s (a σ' r Ψ)) =
      (if τ = τ' then SO t q s else 0) * inner ℝ (a σ p Ψ) (a σ' r Ψ) - inner ℝ (a τ' s (a σ p Ψ)) (a τ q (a σ' r Ψ)) := by
    rw [ad, ac _ _ _ _ _ hq hs, inner_sub_right, real_inner_smul_right, ad']
  have cQ (σ τ p q r s) (hp : p < NO) (hq : q < NO) (hr : r < NO) (hs : s < NO) : inner ℝ (c σ p (c τ q Ψ)) (c σ r (c τ s Ψ)) =
      SO t p r * SO t q s - SO t p r * inner ℝ (a τ s Ψ) (a τ q Ψ) - SO t q s * inner ℝ (a σ r Ψ) (a σ p Ψ) + inner ℝ (a τ s (a σ r Ψ)) (a τ q (a σ p Ψ)) +
      if σ = τ then -SO t p s * SO t q r + SO t p s * inner ℝ (a σ r Ψ) (a τ q Ψ) + SO t q r * inner ℝ (a τ s Ψ) (a σ p Ψ) else 0 := by
    rw [ad, ad]; simp only [ac, hp, hq, hr, hs, map_sub, map_smul]
    --> ⊢ inner ℝ Ψ ((if True then SO t p r else 0) • ((if True then SO t q s else 0) • Ψ - (c τ s) ((a τ q) Ψ)) - ((if σ = τ then SO t p s else 0) • ((if τ = σ then SO t q r else 0) • Ψ - (c σ r) ((a τ q) Ψ)) - ((if τ = σ then SO t q r else 0) • (c τ s) ((a σ p) Ψ) - ((if True then SO t q s else 0) • (c σ r) ((a σ p) Ψ) - (c σ r) ((c τ s) ((a τ q) ((a σ p) Ψ))))))) = …
    simp only [inner_sub_right, real_inner_smul_right, ad', n1, if_true, eq_comm (a := τ)]
    --> ⊢ SO t p r * (SO t q s * 1 - inner ℝ ((a τ s) Ψ) ((a τ q) Ψ)) - ((if σ = τ then SO t p s else 0) * ((if σ = τ then SO t q r else 0) * 1 - inner ℝ ((a σ r) Ψ) ((a τ q) Ψ)) - ((if σ = τ then SO t q r else 0) * inner ℝ ((a τ s) Ψ) ((a σ p) Ψ) - (… - …))) = SO t p r * SO t q s - SO t p r * inner ℝ ((a τ s) Ψ) ((a τ q) Ψ) - SO t q s * inner ℝ ((a σ r) Ψ) ((a σ p) Ψ) + inner ℝ ((a τ s) ((a σ r) Ψ)) ((a τ q) ((a σ p) Ψ)) + …
    split_ifs <;> ring
  have P : Gr A := ((Gr.i _).add (.i _)).add ((Gr.i _).add (.i _)) |>.c fun p _ q _ r _ s _ => by simp only [A, s2]; rfl
  have vq (σ τ) := Gr.i fun p q => c σ p (c τ q Ψ)
  --> vq : ∀ (σ τ : ℕ), Gr fun p q r s => inner ℝ ((c σ p) ((c τ q) Ψ)) ((c σ r) ((c τ s) Ψ))
  have Q : Gr fun p q r s => 4*SO t p r*SO t q s - 2*SO t p s*SO t q r - 2*SO t p r*g s q - 2*SO t q s*g r p + SO t p s*g r q + SO t q r*g s p + A r s p q :=
    (((vq 0 0).add (vq 0 1)).add ((vq 1 0).add (vq 1 1))).c fun p hp q hq r hr s hs => by
      --> p : ℕ;  hp : p < NO;  q : ℕ;  hq : q < NO;  r : ℕ;  hr : r < NO;  s : ℕ;  hs : s < NO
      --> ⊢ inner ℝ ((c 0 p) ((c 0 q) Ψ)) ((c 0 r) ((c 0 s) Ψ)) + inner ℝ ((c 0 p) ((c 1 q) Ψ)) ((c 0 r) ((c 1 s) Ψ)) + (inner ℝ ((c 1 p) ((c 0 q) Ψ)) ((c 1 r) ((c 0 s) Ψ)) + inner ℝ ((c 1 p) ((c 1 q) Ψ)) ((c 1 r) ((c 1 s) Ψ))) = 4 * SO t p r * SO t q s - 2 * SO t p s * SO t q r - 2 * SO t p r * g s q - 2 * SO t q s * g r p + SO t p s * g r q + SO t q r * g s p + A r s p q
      simp only [cQ _ _ _ _ _ _ hp hq hr hs, A, g, s2, if_true, zero_ne_one, one_ne_zero, if_false]; ring
  have G : Gr fun p q r s => SO t q s * g p r + A p s q r - vv t p q * g r s - vv t r s * g p q + vv t p q * vv t r s :=
    (Gr.i fun p q => c 0 q (a 0 p Ψ) + c 1 q (a 1 p Ψ) - vv t p q • Ψ).c fun p hp q hq r hr s hs => by
      --> p : ℕ;  hp : p < NO;  q : ℕ;  hq : q < NO;  r : ℕ;  hr : r < NO;  s : ℕ;  hs : s < NO
      --> ⊢ inner ℝ ((c 0 q) ((a 0 p) Ψ) + (c 1 q) ((a 1 p) Ψ) - vv t p q • Ψ) ((c 0 s) ((a 0 r) Ψ) + (c 1 s) ((a 1 r) Ψ) - vv t r s • Ψ) = SO t q s * g p r + A p s q r - vv t p q * g r s - vv t r s * g p q + vv t p q * vv t r s
      simp only [inner_add_left, inner_add_right, inner_sub_left, inner_sub_right, real_inner_smul_left, real_inner_smul_right, cG _ _ _ _ _ _ _ _ hq hs]
      simp only [ad, ad', n1, A, g, s2, aa _ r _ q, inner_neg_right, if_true, zero_ne_one, one_ne_zero, if_false, real_inner_comm (a _ r Ψ) (a _ s Ψ)]; ring
  have vt := (Gr.i fun p q => c 0 q (a 1 p Ψ)).add (Gr.i fun p q => c 1 q (a 0 p Ψ))
  --> vt : Gr fun p q r s => inner ℝ ((c 0 q) ((a 1 p) Ψ)) ((c 0 s) ((a 1 r) Ψ)) + inner ℝ ((c 1 q) ((a 0 p) Ψ)) ((c 1 s) ((a 0 r) Ψ))
  have T : Gr fun p q r s => 3 * SO t q s * g p r - 2 * A p s r q - A p s q r :=
    ((vt.add vt).add (Gr.i fun p q => c 0 q (a 0 p Ψ) - c 1 q (a 1 p Ψ))).c fun p hp q hq r hr s hs => by
      --> p : ℕ;  hp : p < NO;  q : ℕ;  hq : q < NO;  r : ℕ;  hr : r < NO;  s : ℕ;  hs : s < NO
      --> ⊢ inner ℝ ((c 0 q) ((a 1 p) Ψ)) ((c 0 s) ((a 1 r) Ψ)) + inner ℝ ((c 1 q) ((a 0 p) Ψ)) ((c 1 s) ((a 0 r) Ψ)) + (inner ℝ ((c 0 q) ((a 1 p) Ψ)) ((c 0 s) ((a 1 r) Ψ)) + inner ℝ ((c 1 q) ((a 0 p) Ψ)) ((c 1 s) ((a 0 r) Ψ))) + inner ℝ ((c 0 q) ((a 0 p) Ψ) - (c 1 q) ((a 1 p) Ψ)) ((c 0 s) ((a 0 r) Ψ) - (c 1 s) ((a 1 r) Ψ)) = 3 * SO t q s * g p r - 2 * A p s r q - A p s q r
      simp only [inner_sub_left, inner_sub_right, cG _ _ _ _ _ _ _ _ hq hs]
      simp only [A, g, s2, aa _ r _ q, inner_neg_right, if_true, zero_ne_one, one_ne_zero, if_false]; ring
  have sy (p q r s) : A q p s r = A p q r s := by simp only [A, s2, aa _ p _ q, aa _ r _ s, inner_neg_neg]; ring
  change EZ t + ∑ p ∈ range NO, ∑ q ∈ range NO, UI t p q * g p q ≤ S4 fun p q r s => MP t (ix p q) (ix r s) / 2 * A p q r s
  clear_value A g
  obtain ⟨zq, zg, zt⟩ := L.R.2.2.2.2.1 t ht
  --> zq : psd (NO * NO) fun a b => ZQ t a b;  zg : psd (NO * NO) fun a b => ZG t a b
  --> zt : psd (NO * NO) fun a b => ZT t a b
  have hP := P (fun p q r s => PP4 t p q r s + PP4 t q p s r) (L.R.2.2.2.2.2.1 t ht)
  --> hP : 0 ≤ S4 fun p q r s => (PP4 t p q r s + PP4 t q p s r) * A p q r s
  replace hP : 0 ≤ S4 fun p q r s => PP4 t p q r s * A p q r s := by
    have e := (sw1 fun p q r s => PP4 t p q r s * A p q r s).trans (sw3 _)
    --> e : (S4 fun p q r s => PP4 t p q r s * A p q r s) = S4 fun p q r s => PP4 t q p s r * A q p s r
    have e' := e.trans (S4_c (g := fun p q r s => PP4 t q p s r * A p q r s) fun p _ q _ r _ s _ => by rw [sy])
    --> e' : (S4 fun p q r s => PP4 t p q r s * A p q r s) = S4 fun p q r s => PP4 t q p s r * A p q r s
    have := S4_add (fun p q r s => PP4 t p q r s * A p q r s) fun p q r s => PP4 t q p s r * A p q r s
    --> this : ((S4 fun p q r s => PP4 t p q r s * A p q r s) + S4 fun p q r s => PP4 t q p s r * A p q r s) = S4 fun p q r s => PP4 t p q r s * A p q r s + PP4 t q p s r * A p q r s
    simp only [← add_mul] at this; /-> this : … = S4 fun p q r s => (PP4 t p q r s + PP4 t q p s r) * A p q r s -/ linarith
  have k := add_nonneg (add_nonneg hP (Q.use zq)) (add_nonneg (G.use zg) (T.use zt))
  have x (f) : S4 f = S4 fun p q r s => f r s p q := (((sw2 f).trans (sw1 _)).trans (sw3 _)).trans (sw2 _)
  have e1 := x fun p q r s => ZQ t (ix p q) (ix r s) * A r s p q - ZG t (ix p q) (ix r s) * vv t p q * g r s
  --> e1 : (S4 fun p q r s => ZQ t (ix p q) (ix r s) * A r s p q - ZG t (ix p q) (ix r s) * vv t p q * g r s) = S4 fun p q r s => ZQ t (ix r s) (ix p q) * A p q r s - ZG t (ix r s) (ix p q) * vv t r s * g p q
  have e2 := (sw3 fun p q r s => (ZG t (ix p q) (ix r s) - ZT t (ix p q) (ix r s)) * A p s q r).trans (sw2 _)
  --> e2 : (S4 fun p q r s => (ZG t (ix p q) (ix r s) - ZT t (ix p q) (ix r s)) * A p s q r) = S4 fun p q r s => (ZG t (ix p r) (ix s q) - ZT t (ix p r) (ix s q)) * A p q r s
  have e3 := ((sw2 fun p q r s => -2 * ZT t (ix p q) (ix r s) * A p s r q).trans (sw3 _)).trans (sw2 _)
  --> e3 : (S4 fun p q r s => -2 * ZT t (ix p q) (ix r s) * A p s r q) = S4 fun p q r s => -2 * ZT t (ix p s) (ix r q) * A p q r s
  have e4 := sw2 fun p q r s => (ZG t (ix p q) (ix r s) + 3 * ZT t (ix p q) (ix r s)) * SO t q s * g p r
  --> e4 : (S4 fun p q r s => (ZG t (ix p q) (ix r s) + 3 * ZT t (ix p q) (ix r s)) * SO t q s * g p r) = S4 fun p q r s => (ZG t (ix p r) (ix q s) + 3 * ZT t (ix p r) (ix q s)) * SO t r s * g p q
  have e5 := (((sw3 fun p q r s => -2 * ZQ t (ix p q) (ix r s) * SO t p r * g s q).trans (sw1 _)).trans (sw2 _)).trans (sw1 _)
  --> e5 : (S4 fun p q r s => -2 * ZQ t (ix p q) (ix r s) * SO t p r * g s q) = S4 fun p q r s => -2 * ZQ t (ix r q) (ix s p) * SO t r s * g p q
  have e6 := (sw2 fun p q r s => -2 * ZQ t (ix p q) (ix r s) * SO t q s * g r p).trans (sw1 _)
  --> e6 : (S4 fun p q r s => -2 * ZQ t (ix p q) (ix r s) * SO t q s * g r p) = S4 fun p q r s => -2 * ZQ t (ix q r) (ix p s) * SO t r s * g p q
  have e7 := ((sw1 fun p q r s => ZQ t (ix p q) (ix r s) * SO t p s * g r q).trans (sw2 _)).trans (sw1 _)
  --> e7 : (S4 fun p q r s => ZQ t (ix p q) (ix r s) * SO t p s * g r q) = S4 fun p q r s => ZQ t (ix r q) (ix p s) * SO t r s * g p q
  have e8 := ((sw3 fun p q r s => ZQ t (ix p q) (ix r s) * SO t q r * g s p).trans (sw2 _)).trans (sw1 _)
  --> e8 : (S4 fun p q r s => ZQ t (ix p q) (ix r s) * SO t q r * g s p) = S4 fun p q r s => ZQ t (ix q r) (ix s p) * SO t r s * g p q
  have e := sub_eq_zero.2 congr($e1 + $e2 + $e3 + $e4 + $e5 + $e6 + $e7 + $e8)
  rw [← sub_nonneg]; refine (k.trans_eq (sub_eq_self.2 e).symm).trans_eq ?_
  simp only [S4, EZ, UI, PP4, sum_mul, ← sum_neg_distrib, ← sum_add_distrib, ← sum_sub_distrib]; sring
variable {N up : ℕ} {ψ : Config N → ℝ}
theorem ty2 {A} (h : A < 20) : ty A < 2 := by unfold ty; /-> ⊢ (if 20 ≤ A then 2 else if A = 2 ∨ A = 16 ∨ A = 17 ∨ A = 18 then 1 else 0) < 2 -/ split_ifs <;> omega
def ob1 (up : ℕ) (ψ : Config N → ℝ) (σ A : ℕ) := ∑ p ∈ range NO, ∑ q ∈ range NO, UI (ty A) p q * spinRdm₁ up ψ σ (og A p) (og A q)
theorem pairA (L : LF) (hP : Pauli up ψ) (hψ : Test ψ) (n1 : ∫ x, ψ x^2 = 1) {A} (hA : A < 20) :
    EZ (ty A) + ob1 up ψ 0 A + ob1 up ψ 1 A ≤ ∑ i, ∑ j ∈ Iio i, ∫ x, WA A ![x i, x j] * ψ x^2 := by
  have r (p) := (og_t A p).rapid
  --> r : ∀ (p : ℕ), Rapid (og A p)
  have h := sos L (ty2 hA) (fun s p => destroy s (og A p)) (fun s p => create s (og A p)) (embed up ψ)
    (by rw [inner_embed hP hψ.rapid hψ.rapid]; simpa only [sq] using n1) (fun _ _ _ _ => inner_create _ _ _) (fun _ _ _ _ _ => destroy_destroy _ _ _)
    (fun s z p q u hp hq => by rw [destroy_create _ _ _ (r p) (r q), SO_eq L hp hq])
  --> h : EZ (ty A) + ∑ p ∈ range NO, ∑ q ∈ range NO, UI (ty A) p q * ∑ σ ∈ range 2, inner ℝ ((destroy σ (og A p)) (embed up ψ)) ((destroy σ (og A q)) (embed up ψ)) ≤ S4 fun p q r s => MP (ty A) (ix p q) (ix r s) / 2 * ∑ σ ∈ range 2, ∑ τ ∈ range 2, inner ℝ ((destroy τ (og A q)) ((destroy σ (og A p)) (embed up ψ))) ((destroy τ (og A s)) ((destroy σ (og A r)) (embed up ψ)))
  simp only [inner_destroy₁ _ hP hψ.rapid (r _) (r _), inner_destroy₂ _ _ hP hψ.rapid (r _) (r _) (r _) (r _)] at h
  --> h : EZ (ty A) + ∑ x ∈ range NO, ∑ x_1 ∈ range NO, UI (ty A) x x_1 * ∑ x_2 ∈ range 2, spinRdm₁ up ψ x_2 (og A x) (og A x_1) ≤ S4 fun p q r s => MP (ty A) (ix p q) (ix r s) / 2 * ∑ x ∈ range 2, ∑ x_1 ∈ range 2, spinRdm₂ up ψ x x_1 (og A p) (og A q) (og A r) (og A s)
  have k := sum_le_sum (s := range 2) fun s _ => sum_le_sum (s := range 2) fun t _ => lift_pairs (I := range (NO*NO)) (M := MP (ty A)) (f := fun a => og A (a/NO)) (g := fun a => og A (a%NO)) (w := WA A) s t hP hψ (WA_w L A (0 : Fin 2) 1)
    (fun _ _ => ⟨r _, r _⟩) fun u hu _ => pairProj L A hu
  --> k : ∑ i ∈ range 2, ∑ i_1 ∈ range 2, ∑ a ∈ range (NO * NO), ∑ b ∈ range (NO * NO), MP (ty A) a b * spinRdm₂ up ψ i i_1 (og A (a / NO)) (og A (a % NO)) (og A (b / NO)) (og A (b % NO)) ≤ ∑ i ∈ range 2, ∑ i_1 ∈ range 2, ∑ i with spin up i = i, ∑ j with spin up j = i_1 ∧ j ≠ i, ∫ (x : Config N), WA A ![x i, x j] * ψ x ^ 2
  rw [← sum_pairs_by_spin up fun i j => ∫ x, WA A ![x i, x j] * ψ x^2] at k
  --> k : … ≤ ∑ i, ∑ j < i, ((∫ (x : Config N), WA A ![x i, x j] * ψ x ^ 2) + ∫ (x : Config N), WA A ![x j, x i] * ψ x ^ 2)
  have sy (i j) : (∫ x, WA A ![x i, x j] * ψ x^2) + ∫ x, WA A ![x j, x i] * ψ x^2 = 2 * ∫ x, WA A ![x i, x j] * ψ x^2 := by
    rw [two_mul]; congr 2; ext x; /-> x : Config N  ⊢ WA A ![x j, x i] * ψ x ^ 2 = WA A ![x i, x j] * ψ x ^ 2 -/ simp [WA, IC, norm_sub_rev (x j) (x i), add_comm (x j), -smul_add]
  simp only [sy, ← mul_sum _ _ (2:ℝ)] at k
  --> k : … ≤ 2 * ∑ i, ∑ i_1 < i, ∫ (x : Config N), WA A ![x i, x i_1] * ψ x ^ 2
  have s2 (f : ℕ → ℝ) : ∑ i ∈ range 2, f i = f 0 + f 1 := by simp [sum_range_succ]
  rw [← S4_dm] at h
  --> h : … ≤ ∑ a ∈ range (NO * NO), ∑ b ∈ range (NO * NO), MP (ty A) (ix (a / NO) (a % NO)) (ix (b / NO) (b % NO)) / 2 * ∑ x ∈ range 2, ∑ x_1 ∈ range 2, spinRdm₂ up ψ x x_1 (og A (a / NO)) (og A (a % NO)) (og A (b / NO)) (og A (b % NO))
  simp only [ixdm, s2, mul_add, sum_add_distrib, div_mul_eq_mul_div, ← sum_div] at h k
  unfold ob1; /-> ⊢ EZ (ty A) + ∑ p ∈ range NO, ∑ q ∈ range NO, UI (ty A) p q * spinRdm₁ up ψ 0 (og A p) (og A q) + ∑ p ∈ range NO, ∑ q ∈ range NO, UI (ty A) p q * spinRdm₁ up ψ 1 (og A p) (og A q) ≤ … -/ linarith
def vU (x : Space) : ℝ := ∑ A ∈ range 34, (-eH (ty A) * (1/‖x - ctr A‖^2) + (eta-1) * pot A (Uc (ty A)) x)
@[fun_prop] theorem vU_w : Weight vU := by unfold vU; /-> ⊢ Weight fun x => ∑ A ∈ range 34, (-eH (ty A) * (1 / ‖x - ctr A‖ ^ 2) + (eta - 1) * pot A (Uc (ty A)) x) -/ fp
def mS (k : ℕ) (x : Space) := ∑ i ∈ range N1, DM k i * Sop (FN i) x
theorem one1 (L : LF) {u} (hu : Test u) : -kap * (∫ x, u x^2) ≤ form₁ vU u u +
    ∑ A ∈ range 20, quad NO (UI (ty A)) (fun p => ∫ x, og A p x * u x) + ∑ k ∈ range NK, (∫ x, mS k x * u x)^2 := by
  have h := oneBody L.O L.H L.P hu.trial
  --> h : 0 ≤ (1 - hT) * SF u u + ∑ A ∈ range 34, (QB NM A u u - UB A u u) + ∑ k ∈ range NK, SF (mF k) u ^ 2
  have ok {i} (h : i ∈ range N1) := okX L.O ((mr h).trans_le L.O.1.2.2.1)
  --> ok : ∀ {i : ℕ}, i ∈ range N1 → Ok i
  have e1 (k) : SF (mF k) u = ∫ x, mS k x * u x := by
    simp only [mS, sum_mul, mul_assoc]
    --> ⊢ SF (mF k) u = ∫ (x : Space), ∑ x_1 ∈ range N1, DM k x_1 * (Sop (FN x_1) x * u x)
    rw [isum _ _ fun i hi => (hu.trial.tempered_mul (show Trial (Sop (FN i)) from Sop_t (ok hi).2 _ _).tempered).integrable, mF, Qsl SF_form FN_t hu.trial]
    --> ⊢ ∑ i ∈ range N1, DM k i * SF (FN i) u = ∑ i ∈ range N1, DM k i * ∫ (x : Space), Sop (FN i) x * u x
    exact sum_congr rfl fun i hi => congrArg _ (SF_eq (ok hi).2 _ _ hu.trial)
  have e2 : ∑ A ∈ range 34, QG A u ≤ ∑ A ∈ range 20, quad NO (UI (ty A)) (fun p => ∫ x, og A p x * u x) := by
    rw [← sum_lt (by omega : 20 ≤ 34)]; refine sum_le_sum fun A _ => ?_
    --> A : ℕ;  x✝ : A ∈ range 34
    --> ⊢ QG A u ≤ if A < 20 then quad NO (UI (ty A)) fun p => ∫ (x : Space), og A p x * u x else 0
    split_ifs with a
    --> a : A < 20  ⊢ QG A u ≤ quad NO (UI (ty A)) fun p => ∫ (x : Space), og A p x * u x
    · refine le_trans (le_of_eq ?_) (quad_le (L.R.2.2.2.1 _ (ty2 a)) _)
      --> ⊢ QG A u = quad NO (U1 (ty A)) fun p => ∫ (x : Space), og A p x * u x
      unfold U1; simp only [quad_sum, quad_mul, quad_outer]
      --> ⊢ QG A u = ∑ x ∈ range 6, ∑ x_1 ∈ range (2 * x + 1), ∑ x_2 ∈ range (ng (ty A) x), ∑ x_3 ∈ range (ng (ty A) x), UM (ty A) x x_2 x_3 * ((∑ i ∈ range NO, (if i = gi x x_1 x_2 then 1 else 0) * ∫ (x : Space), og A i x * u x) * ∑ i ∈ range NO, (if i = gi x x_1 x_3 then 1 else 0) * ∫ (x : Space), og A i x * u x)
      refine sum_congr rfl fun l hl => sum_congr rfl fun m hm => sum_congr rfl fun i hi => sum_congr rfl fun j hj => ?_
      --> l : ℕ;  hl : l ∈ range 6;  m : ℕ;  hm : m ∈ range (2 * l + 1);  i : ℕ;  hi : i ∈ range (ng (ty A) l)
      --> j : ℕ;  hj : j ∈ range (ng (ty A) l)
      --> ⊢ yG A l m u i * UM (ty A) l i j * yG A l m u j = UM (ty A) l i j * ((∑ i_1 ∈ range NO, (if i_1 = gi l m i then 1 else 0) * ∫ (x : Space), og A i_1 x * u x) * ∑ i ∈ range NO, (if i = gi l m j then 1 else 0) * ∫ (x : Space), og A i x * u x)
      have k := L.R.2.2.1.1 _ (ty2 a) l (mr hl) m (mr hm)
      --> k : ∀ k < ng (ty A) l, gi l m k < NO ∧ ol (gi l m k) = l ∧ om (gi l m k) = m ∧ oe (gi l m k) = gex (ty A) l k
      simp only [ite_mul, one_mul, zero_mul, sum_ite_eq', mem_range, k i (mr hi), k j (mr hj), if_true, og, yG]; /-> ⊢ (∫ (x : Space), pr A l m (gex (ty A) l i) x * u x) * UM (ty A) l i j * ∫ (x : Space), pr A l m (gex (ty A) l j) x * u x = UM (ty A) l i j * ((∫ (x : Space), pr A l m (gex (ty A) l i) x * u x) * ∫ (x : Space), pr A l m (gex (ty A) l j) x * u x) -/ ring
    --> a : ¬A < 20  ⊢ QG A u ≤ 0
    · refine (sum_eq_zero fun l hl => ?_).le
      --> l : ℕ;  hl : l ∈ range 6
      --> ⊢ ∑ m ∈ range (2 * l + 1), quad (ng (ty A) l) (UM (ty A) l) (yG A l m u) = 0
      rw [show ty A = 2 by rw [ty, if_pos (by omega)], L.R.2.2.1.2 l (mr hl)]; /-> ⊢ ∑ m ∈ range (2 * l + 1), quad 0 (UM 2 l) (yG A l m u) = 0 -/ simp [quad]
  have e3 : ∑ A ∈ range 34, (QB NM A u u - UB A u u) ≤ (∫ x, vU x * u x^2) + ∑ A ∈ range 34, QG A u + hT * ∫ x, gradSq u x / 2 := by
    simp only [vU, sum_mul, hT, mul_sum, add_mul, mul_assoc]; rw [integral_finsetSum _ fun _ _ => by fp]; simp only [← sum_add_distrib]
    --> ⊢ … ≤ ∑ x ∈ range 34, ((∫ (a : Space), -eH (ty x) * (1 / ‖a - ctr x‖ ^ 2 * u a ^ 2) + (eta - 1) * (pot x (Uc (ty x)) a * u a ^ 2)) + QG x u + 8 * (eH (ty x) * ∫ (x : Space), gradSq u x / 2))
    refine sum_le_sum fun A _ => ?_
    --> A : ℕ;  x✝ : A ∈ range 34
    --> ⊢ QB NM A u u - UB A u u ≤ (∫ (a : Space), -eH (ty A) * (1 / ‖a - ctr A‖ ^ 2 * u a ^ 2) + (eta - 1) * (pot A (Uc (ty A)) a * u a ^ 2)) + QG A u + 8 * (eH (ty A) * ∫ (x : Space), gradSq u x / 2)
    rw [integral_add (by fp) (by fp), integral_const_mul, integral_const_mul, integral_div]
    --> ⊢ QB NM A u u - UB A u u ≤ ((-eH (ty A) * ∫ (a : Space), 1 / ‖a - ctr A‖ ^ 2 * u a ^ 2) + (eta - 1) * ∫ (a : Space), pot A (Uc (ty A)) a * u a ^ 2) + QG A u + 8 * (eH (ty A) * ((∫ (a : Space), gradSq u a) / 2))
    have a : QB NM A u u ≤ _ := atom2 L.H A hu.trial
    --> a : QB NM A u u ≤ (eta * ∫ (x : Space), pot A (Uc (ty A)) x * u x ^ 2) + QG A u
    simp only [UB, ← sq]; /-> ⊢ QB NM A u u - ∫ (x : Space), pot A (Uc (ty A)) x * u x ^ 2 ≤ … -/ linarith [mul_le_mul_of_nonneg_left (hardy hu (ctr A)) (L.S.1.1 _ (ty_lt A)).le]
  have p : 0 ≤ hT * (kap * ∫ x, u x^2) := mul_nonneg (mul_nonneg (by norm_num) (sum_nonneg fun A _ => (L.S.1.1 _ (ty_lt A)).le)) (mul_nonneg L.O.1.2.1 (by positivity))
  simp only [e1, SF_self hu.trial, integral_div] at h e3
  --> h : 0 ≤ (1 - hT) * ((∫ (a : Space), gradSq u a) / 2 + kap * ∫ (x : Space), u x ^ 2) + … + ∑ x ∈ range NK, (∫ (x_1 : Space), mS x x_1 * u x_1) ^ 2
  --> e3 : … ≤ … + hT * ((∫ (a : Space), gradSq u a) / 2)
  rw [form₁_self vU_w hu.trial]; /-> ⊢ -kap * ∫ (x : Space), u x ^ 2 ≤ (((∫ (x : Space), gradSq u x) / 2 + ∫ (x : Space), vU x * u x ^ 2) + …) + … -/ linarith
theorem oneN (L : LF) (hup : up ≤ N) (hP : Pauli up ψ) (hψ : Test ψ) (n1 : ∫ x, ψ x^2 = 1) (σ) :
    spinCount N up σ * -kap - trM - ∑ A ∈ range 20, ob1 up ψ σ A ≤ ∑ i with spin up i = σ, ((∫ x, gradSqOf i ψ x)/2 + ∫ x, vU (x i) * ψ x^2) := by
  have ok {i} (h : i ∈ range N1) := okX L.O ((mr h).trans_le L.O.1.2.2.1)
  --> ok : ∀ {i : ℕ}, i ∈ range N1 → Ok i
  have st {i} (h : i ∈ range N1) : Trial (Sop (FN i)) := Sop_t (ok h).2 _ _
  have mt (k) : Trial (mS k) := Trial.sum _ fun i hi => (st hi).tempered_mul (.const _)
  have h := lift_spin (t := (range 20 ×ˢ range NO).disjSum (range NK)) (e := -kap) (f := Sum.elim (fun p => og p.1 p.2) mS)
    (M := Sum.elim (fun p => Sum.elim (fun q => if p.1 = q.1 then UI (ty p.1) p.2 q.2 else 0) fun _ => 0) fun k => Sum.elim (fun _ => 0) fun n => if k = n then 1 else 0) σ hup hψ vU_w
    (by rintro (p | k) _; exacts [(og_t _ _).rapid, (mt k).rapid]) fun u hu => (one1 L hu).trans_eq (by
      --> u : Space → ℝ;  hu : Test u  ⊢ (long)
      simp +contextual only [sum_disjSum, Sum.elim_inl, Sum.elim_inr, zero_mul, sum_const_zero, add_zero, zero_add, sum_product, ite_mul, sum_ite_irrel, sum_ite_eq, if_true, add_assoc, quad]
      congr 2 <;> sring)
  simp +contextual only [sum_disjSum, Sum.elim_inl, Sum.elim_inr, zero_mul, sum_const_zero, add_zero, zero_add, sum_product, ite_mul, sum_ite_irrel, sum_ite_eq, if_true, n1, one_mul] at h
  --> h : ↑(spinCount N up σ) * -kap * 1 - (∑ x ∈ range 20, ∑ x_1 ∈ range NO, ∑ x_2 ∈ range NO, UI (ty x) x_1 x_2 * spinRdm₁ up ψ σ (og x x_1) (og x x_2) + ∑ x ∈ range NK, spinRdm₁ up ψ σ (mS x) (mS x)) ≤ ∑ i with spin up i = σ, ((∫ (x : Config N), gradSqOf i ψ x) / 2 + ∫ (x : Config N), vU (x i) * ψ x ^ 2)
  have k : ∑ k ∈ range NK, spinRdm₁ up ψ σ (mS k) (mS k) ≤ trM := sum_le_sum fun k _ => (spinRdm₁_le σ hP hψ.rapid (mt k).rapid).trans_eq (by
    --> k : ℕ;  x✝ : k ∈ range NK
    --> ⊢ (∫ (y : Space), mS k y ^ 2) * ∫ (x : Config N), ψ x ^ 2 = ∑ i ∈ range N1, DM k i * ∑ j ∈ range N1, DM k j * HH i j
    rw [n1, mul_one]; simp only [sq, mS]
    --> ⊢ ∫ (y : Space), (∑ i ∈ range N1, DM k i * Sop (FN i) y) * ∑ i ∈ range N1, DM k i * Sop (FN i) y = …
    rw [integral_sum_mul_sum _ _ _ _ fun i hi j hj => ((st hj).tempered_mul (st hi).tempered).integrable]; simp only [mul_sum]
    --> ⊢ ∑ i ∈ range N1, ∑ j ∈ range N1, (DM k i * ∫ (x : Space), Sop (FN i) x * Sop (FN j) x) * DM k j = ∑ x ∈ range N1, ∑ i ∈ range N1, DM k x * (DM k i * HH x i)
    exact sum_congr rfl fun i hi => sum_congr rfl fun j hj => by rw [HH_eq (ok hi) (ok hj)]; /-> i : ℕ;  hi : i ∈ range N1;  j : ℕ;  hj : j ∈ range N1  ⊢ … = DM k i * (DM k j * ∫ (x : Space), Sop (FN i) x * Sop (FN j) x) -/ ring)
  unfold ob1; /-> ⊢ ↑(spinCount N up σ) * -kap - trM - ∑ A ∈ range 20, ∑ p ∈ range NO, ∑ q ∈ range NO, UI (ty A) p q * spinRdm₁ up ψ σ (og A p) (og A q) ≤ … -/ linarith
theorem potLow (L : LF) (hN : (N:ℝ) = 138) (hc : ∑ i : Fin N, ∑ _j ∈ Iio i, (0.00001:ℝ) = 0.09453) : ∀ᵐ x : Config N,
    cst + ∑ i, vU (x i) + ∑ A ∈ range 20, ∑ i, ∑ j ∈ Iio i, WA A ![x i, x j] ≤ coulomb nuclei x + nuclearRepulsion nuclei := by
  filter_upwards [ae_distinct, ae_all_iff.2 fun i : Fin N => ae_all_iff.2 fun A : ℕ => ae_particle (volume.ae_ne (ctr A)) i] with x hd hx
  --> x : Config N;  hd : ∀ (i j : Fin N), i ≠ j → x i ≠ x j;  hx : ∀ (i : Fin N) (i_1 : ℕ), x i ≠ ctr i_1
  have h1 := KK_pos.onsager (fun i => (x i, 3)) (range 34) (fun _ => 1) fun A => (ctr A, ty A)
  --> h1 : ∑ i, (∑ a ∈ range 34, 1 * KK (x i, 3).2 (ctr a, ty a).2 ‖(x i, 3).1 - (ctr a, ty a).1‖ - KK (x i, 3).2 (x i, 3).2 ‖(x i, 3).1 - (x i, 3).1‖ / 2) - (∑ a ∈ range 34, ∑ b ∈ range 34, 1 * KK (ctr a, ty a).2 (ctr b, ty b).2 ‖(ctr a, ty a).1 - (ctr b, ty b).1‖ * 1) / 2 ≤ ∑ i, ∑ j < i, KK (x i, 3).2 (x j, 3).2 ‖(x i, 3).1 - (x j, 3).1‖
  have h2 : ∑ A ∈ range 20, ∑ i, ∑ j ∈ Iio i, WA A ![x i, x j] ≤ ∑ i, ∑ j ∈ Iio i, WW ‖x i - x j‖ := by
    rw [sum_comm]; refine sum_le_sum fun i _ => ?_; rw [sum_comm]; refine sum_le_sum fun j hj => ?_
    --> i : Fin N;  x✝ : i ∈ univ;  j : Fin N;  hj : j ∈ Iio i
    --> ⊢ ∑ x_1 ∈ range 20, WA x_1 ![x i, x j] ≤ WW ‖x i - x j‖
    obtain ⟨a, b⟩ := WY L.S (norm_sub_pos_iff.2 (hd i j (mem_Iio.1 hj).ne'))
    --> a : 0 < YF ‖x i - x j‖;  b : 1 ≤ YF ‖x i - x j‖ * WW ‖x i - x j‖
    simp only [WA, ← mul_sum, inv_eq_one_div]
    --> ⊢ WW ‖![x i, x j] 0 - ![x i, x j] 1‖ * ∑ i_1 ∈ range 20, 1 / IC i_1 ![x i, x j] ≤ WW ‖x i - x j‖
    exact mul_le_of_le_one_right (nonneg_of_mul_nonneg_right (zero_le_one.trans b) a) (partX L.H L.P _)
  have h3 := sum_le_sum (s := univ) fun i _ => show vU (x i) + ∑ A ∈ range 34, Bl (ty A) + ∑ A ∈ range 34, nZ A / ‖x i - ctr A‖ ≤ ∑ A ∈ range 34, KK 3 (ty A) ‖x i - ctr A‖ by
    simp only [vU, ← sum_add_distrib]; refine sum_le_sum fun A hA => ?_
    --> A : ℕ;  hA : A ∈ range 34
    --> ⊢ -eH (ty A) * (1 / ‖x i - ctr A‖ ^ 2) + (eta - 1) * pot A (Uc (ty A)) (x i) + Bl (ty A) + nZ A / ‖x i - ctr A‖ ≤ KK 3 (ty A) ‖x i - ctr A‖
    unfold pot; /-> ⊢ … + (eta - 1) * GB (ty A) (Uc (ty A)) ‖x i - ctr A‖ + Bl (ty A) + nZ A / ‖x i - ctr A‖ ≤ KK 3 (ty A) ‖x i - ctr A‖ -/ linear_combination Ub L.H L.S (mr hA) (norm_sub_pos_iff.2 (hx i A))
  --> h3 : ∑ i, (vU (x i) + ∑ A ∈ range 34, Bl (ty A) + ∑ A ∈ range 34, nZ A / ‖x i - ctr A‖) ≤ ∑ i, ∑ A ∈ range 34, KK 3 (ty A) ‖x i - ctr A‖
  have e (A : ℕ) : (!₂[nX A 0, nX A 1, nX A 2] : Space) = ctr A := rfl
  simp only [WW, sum_add_distrib, sum_sub_distrib, hc] at h2
  --> h2 : … ≤ ∑ x_1, ∑ x_2 < x_1, 1 / ‖x x_1 - x x_2‖ - ∑ x_1, ∑ x_2 < x_1, KK 3 3 ‖x x_1 - x x_2‖ + 9453e-5
  simp only [one_mul, mul_one, sub_self, norm_zero, KK_n _ _ 0, KK_n (ty _), ← dd_eq, sum_add_distrib, sum_sub_distrib, sum_const, card_univ, Fintype.card_fin, nsmul_eq_mul, hN, zero_pow two_ne_zero] at h1 h3
  --> h1 : ∑ x_1, ∑ x_2 ∈ range 34, KK 3 (ty x_2) ‖x x_1 - ctr x_2‖ - 138 * (Kn 3 3 0 / 2) - (∑ x ∈ range 34, ∑ x_1 ∈ range 34, Kn (ty x) (ty x_1) (dd x x_1)) / 2 ≤ ∑ x_1, ∑ x_2 < x_1, KK 3 3 ‖x x_1 - x x_2‖
  --> h3 : ∑ x_1, vU (x x_1) + 138 * ∑ A ∈ range 34, Bl (ty A) + ∑ x_1, ∑ A ∈ range 34, nZ A / ‖x x_1 - ctr A‖ ≤ …
  simp only [nuclei_eq, coulomb, sum_nucleiOf, nuclearRepulsion_nucleiOf, e, sum_sub_distrib, cst, dn]; /-> ⊢ ∑ A ∈ range 34, ∑ B ∈ range A, nZ A * nZ B / √(∑ k ∈ range 3, (nX A k - nX B k) ^ 2) + 138 * (∑ A ∈ range 34, Bl (ty A) - Kn 3 3 0 / 2) - (∑ A ∈ range 34, ∑ B ∈ range 34, Kn (ty A) (ty B) (dd A B)) / 2 - 9453e-5 + ∑ i, vU (x i) + … ≤ ∑ x_1, ∑ j < x_1, 1 / ‖x x_1 - x j‖ - ∑ x_1, ∑ x_2 ∈ range 34, nZ x_2 / ‖x x_1 - ctr x_2‖ + ∑ A ∈ range 34, ∑ B ∈ range A, nZ A * nZ B / √(∑ k ∈ range 3, (nX A k - nX B k) ^ 2) -/ linarith
theorem lowN (L : LF) (hN : N = 138) (h : (molecule N 69 nuclei).IsState ψ) : Elow ≤ (molecule N 69 nuclei).energy ψ := by
  obtain ⟨a, b, hP, n1⟩ := h; have hψ : Test ψ := ⟨a, b⟩
  --> a : ContDiff ℝ (↑⊤) ψ;  b : HasCompactSupport ψ;  hP : (molecule N 69 nuclei).Allowed ψ
  --> n1 : ∫ (x : Fin N → Space), ψ x ^ 2 = 1
  have hV := (regular_molecule N 69 nuclei).weight
  --> hV : Weight (molecule N 69 nuclei).potential
  have p := potLow (N := N) L (by simp [hN]) (by
    --> ⊢ ∑ i, ∑ _j < i, 1e-5 = 9453e-5
    simp only [sum_const, Fin.card_Iio]; rw [← sum_smul, Fin.sum_univ_eq_sum_range (fun i => i), sum_range_id, hN]; /-> ⊢ (138 * (138 - 1) / 2) • 1e-5 = 9453e-5 -/ norm_num)
  --> p : ∀ᵐ (x : Config N), cst + ∑ i, vU (x i) + ∑ A ∈ range 20, ∑ i, ∑ j < i, WA A ![x i, x j] ≤ coulomb nuclei x + nuclearRepulsion nuclei
  have I {V : Config N → ℝ} (h : Weight V) : Integrable fun x => V x * ψ x^2 := by fp
  have i1 (i : Fin N) : Integrable fun x : Config N => vU (x i) * ψ x^2 := I (by unfold vU; /-> i : Fin N  ⊢ Weight fun x => ∑ A ∈ range 34, (-eH (ty A) * (1 / ‖x i - ctr A‖ ^ 2) + (eta - 1) * pot A (Uc (ty A)) (x i)) -/ fp)
  have i2 (A) (i j : Fin N) := I (WA_w L A i j)
  --> i2 : ∀ (A : ℕ) (i j : Fin N), Integrable (fun x => WA A ![x i, x j] * ψ x ^ 2) volume
  have i3 (A) (i : Fin N) := integrable_finsetSum (Iio i) fun j _ => i2 A i j
  --> i3 : ∀ (A : ℕ) (i : Fin N), Integrable (fun a => ∑ i_1 < i, WA A ![a i, a i_1] * ψ a ^ 2) volume
  have i4 (A) := integrable_finsetSum univ fun i _ => i3 A i
  --> i4 : ∀ (A : ℕ), Integrable (fun a => ∑ i, ∑ i_1 < i, WA A ![a i, a i_1] * ψ a ^ 2) volume
  have i5 := integrable_finsetSum (range 20) fun A _ => i4 A
  --> i5 : Integrable (fun a => ∑ i ∈ range 20, ∑ i_1, ∑ i_2 < i_1, WA i ![a i_1, a i_2] * ψ a ^ 2) volume
  have i6 := integrable_finsetSum univ fun i _ => i1 i
  --> i6 : Integrable (fun a => ∑ i, vU (a i) * ψ a ^ 2) volume
  have i0 : Integrable fun x => cst * ψ x^2 := by fp
  have h1 := integral_mono_ae ((i0.fun_add i6).fun_add i5) (I hV) (p.mono fun x h => by
    --> x : Config N
    --> h : cst + ∑ i, vU (x i) + ∑ A ∈ range 20, ∑ i, ∑ j < i, WA A ![x i, x j] ≤ coulomb nuclei x + nuclearRepulsion nuclei
    --> ⊢ (fun i => cst * ψ i ^ 2 + ∑ i_1, vU (i i_1) * ψ i ^ 2 + ∑ i_1 ∈ range 20, ∑ i_2, ∑ i_3 < i_2, WA i_1 ![i i_2, i i_3] * ψ i ^ 2) x ≤ (fun x => (molecule N 69 nuclei).potential x * ψ x ^ 2) x
    simp only [← sum_mul, ← add_mul]; /-> ⊢ (cst + ∑ i, vU (x i) + ∑ i ∈ range 20, ∑ i_1, ∑ i_2 < i_1, WA i ![x i_1, x i_2]) * ψ x ^ 2 ≤ … -/ exact mul_le_mul_of_nonneg_right h (sq_nonneg _))
  --> h1 : ∫ (x : Config N), cst * ψ x ^ 2 + ∑ i, vU (x i) * ψ x ^ 2 + ∑ i ∈ range 20, ∑ i_1, ∑ i_2 < i_1, WA i ![x i_1, x i_2] * ψ x ^ 2 ≤ ∫ (x : Config N), (molecule N 69 nuclei).potential x * ψ x ^ 2
  rw [integral_add (i0.fun_add i6) i5, integral_add i0 i6, integral_const_mul, n1, integral_finsetSum _ fun i _ => i1 i, integral_finsetSum _ fun A _ => i4 A] at h1
  --> h1 : (cst * 1 + ∑ i, ∫ (a : Config N), vU (a i) * ψ a ^ 2) + ∑ i ∈ range 20, ∫ (a : Config N), ∑ i_1, ∑ i_2 < i_1, WA i ![a i_1, a i_2] * ψ a ^ 2 ≤ …
  simp only [integral_finsetSum _ fun i _ => i3 _ i, integral_finsetSum _ fun j _ => i2 _ _ j] at h1
  --> h1 : … + ∑ x ∈ range 20, ∑ x_1, ∑ i < x_1, ∫ (a : Config N), WA x ![a x_1, a i] * ψ a ^ 2 ≤ …
  have h2 := sum_le_sum (s := range 20) fun A hA => pairA (up := 69) L hP hψ n1 (mr hA)
  --> h2 : ∑ i ∈ range 20, (EZ (ty i) + ob1 69 ψ 0 i + ob1 69 ψ 1 i) ≤ ∑ i ∈ range 20, ∑ i_1, ∑ j < i_1, ∫ (x : Config N), WA i ![x i_1, x j] * ψ x ^ 2
  have h3 := add_spins (oneN (up := 69) L (by omega) hP hψ n1 0) (oneN (up := 69) L (by omega) hP hψ n1 1)
  --> h3 : ↑(spinCount N 69 0) * -kap - trM - ∑ A ∈ range 20, ob1 69 ψ 0 A + (↑(spinCount N 69 1) * -kap - trM - ∑ A ∈ range 20, ob1 69 ψ 1 A) ≤ ∑ i, ((∫ (x : Config N), gradSqOf i ψ x) / 2 + ∫ (x : Config N), vU (x i) * ψ x ^ 2)
  rw [show spinCount N 69 0 = 69 from rfl, show spinCount N 69 1 = 69 by simp [spinCount, hN]] at h3
  --> h3 : ↑69 * -kap - trM - ∑ A ∈ range 20, ob1 69 ψ 0 A + (↑69 * -kap - trM - ∑ A ∈ range 20, ob1 69 ψ 1 A) ≤ …
  simp only [sum_add_distrib] at h2 h3
  --> h2 : ∑ x ∈ range 20, EZ (ty x) + ∑ x ∈ range 20, ob1 69 ψ 0 x + ∑ x ∈ range 20, ob1 69 ψ 1 x ≤ …
  --> h3 : … ≤ ∑ x, (∫ (x_1 : Config N), gradSqOf x ψ x_1) / 2 + ∑ x, ∫ (x_1 : Config N), vU (x_1 x) * ψ x_1 ^ 2
  rw [energy_eq hV hψ.trial, Elow]; simp only [show ∀ i, (molecule N 69 nuclei).mass i = 1 from fun _ => rfl, mul_one]; push_cast at h3; /-> h3 : 69 * -kap - trM - ∑ A ∈ range 20, ob1 69 ψ 0 A + (69 * -kap - trM - ∑ A ∈ range 20, ob1 69 ψ 1 A) ≤ …  ⊢ cst + ∑ A ∈ range 20, EZ (ty A) - 138 * kap - 2 * trM ≤ ∑ x, (∫ (x_1 : Config N), gradSqOf x ψ x_1) / 2 + ∫ (x : Fin N → Space), (molecule N 69 nuclei).potential x * ψ x ^ 2 -/ linarith
theorem lower (L : LF) : Elow ≤ quantity := (regular_molecule 138 69 nuclei).le_groundEnergy_iff_states.2 fun _ h => lowN L rfl h
end PP
end
end

-- Module Up
def Up.Facts : Prop :=
  ((∀ «i» : ℕ, «i» < (69 : ℕ) → ((0 : ℝ) < (Numerics.«uW» «i» «i»))) ∧ (∀ «p» : ℕ, «p» < (Numerics.«un») → ((Numerics.«uce» «p») < (Numerics.«uE»)))) ∧
  (∀ «p» : ℕ, «p» < (Numerics.«un») → (∀ «q» : ℕ, «q» < (Numerics.«un») → (((|((((Numerics.«uS» «p» «q») * (Numerics.«hfa» … (the rest restates the numerics in Lean)
section
noncomputable section
open QM Finset Real Numerics
namespace PP
theorem ua_pos (p) : 0 < ua p := exp_pos _
def uc (p : ℕ) : Space := !₂[uA p 0, uA p 1, uA p 2]
def uQ (p q : ℕ) : Space := productCentre (ua p) (uc p) (ua q) (uc q)
theorem uc_ap (p) (k : Fin 3) : uc p k = uA p k := by fin_cases k <;> rfl
theorem uQ_ap (p q k) : uQ p q k = uP p q k := by simp [uQ, productCentre, uP, uc_ap]
def ub (p : ℕ) (x : Space) : ℝ := |unn p| * gto (ua p) (uc p) 0 x
@[fun_prop] theorem ub_t (p) : Trial (ub p) := (trial_gto (ua_pos p)).tempered_mul (.const _)
theorem uS_nn (p q) : 0 ≤ uS p q := by unfold uS; /-> ⊢ 0 ≤ |unn p| * |unn q| * (√(π / (ua p + ua q)) ^ 3 * rexp (-umu p q * ud p q)) -/ positivity
theorem uS_c (p q) : uS p q = uS q p := by simp only [uS, umu, ud, add_comm (ua p), mul_comm (ua p), mul_comm |unn p|, sub_sq_comm (uA p _)]
theorem e00 (h u v) : qm_expansion 0 0 0 h u v = 1 := by rw [qm_expansion]; simp
theorem ub_mul (p q x) : ub p x * ub q x = uS p q / √(π/(ua p + ua q))^3 * hermiteGauss (ua p + ua q) 0 (uQ p q - x) := by
  have h := add_pos (ua_pos p) (ua_pos q)
  --> h : 0 < ua p + ua q
  rw [ub, ub, mul_mul_mul_comm, gto_mul h]
  --> ⊢ (|unn p| * |unn q| * hermiteSum (ua p) (uc p) 0 (ua q) (uc q) 0 fun t => hermiteGauss (ua p + ua q) t (productCentre (ua p) (uc p) (ua q) (uc q) - x)) = …
  simp only [hermiteSum, Pi.zero_apply, zero_add, sum_range_one, qm_product, e00, show (![0,0,0] : Fin 3 → ℕ) = 0 by simp, uS, ud, s3, umu, mul_add, exp_add, uc_ap, uQ, Fin.val_zero, Fin.val_one, Fin.val_two]
  have : 0 < √(π/(ua p + ua q)) := by positivity
  generalize √(π/(ua p + ua q)) = w at *; generalize ua p * ua q / (ua p + ua q) = m; field_simp
theorem ub_ov (p q) : ∫ x, ub p x * ub q x = uS p q := by
  simp only [ub, mul_mul_mul_comm |unn p| (gto _ _ _ _)]
  --> ⊢ ∫ (x : Space), |unn p| * |unn q| * (gto (ua p) (uc p) 0 x * gto (ua q) (uc q) 0 x) = uS p q
  rw [integral_const_mul, gto_overlap (add_pos (ua_pos p) (ua_pos q))]
  --> ⊢ |unn p| * |unn q| * ∏ k, qm_overlap (ua p) ((uc p).ofLp k) (0 k) (ua q) ((uc q).ofLp k) (0 k) = uS p q
  simp only [Fin.prod_univ_three, qm_overlap, qm_product, Pi.zero_apply, e00, uS, ud, s3, umu, mul_add, exp_add, uc_ap, Fin.val_zero, Fin.val_one, Fin.val_two]; ring
theorem hc0 {p : ℝ} (h : 0 < p) (X : Space) : hermiteCoulomb 0 p 0 X = √π / (2*√p) * softCoulomb (√p) ‖X‖ := by
  rw [← show (![0,0,0] : Fin 3 → ℕ) = 0 by simp, hermiteCoulomb_zero, softCoulomb_eq_boys, sq_sqrt h.le, nsq]; /-> ⊢ (-2 * p) ^ 0 * boys 0 (p * (X.ofLp 0 ^ 2 + X.ofLp 1 ^ 2 + X.ofLp 2 ^ 2)) = √π / (2 * √p) * (2 * √p / √π * boys 0 (p * (X.ofLp 0 ^ 2 + X.ofLp 1 ^ 2 + X.ofLp 2 ^ 2))) -/ field_simp
theorem sq3 {p : ℝ} (h : 0 < p) : √(π/p)^3 = π/p * (√π/√p) := by rw [pow_succ, sq_sqrt (by positivity), sqrt_div pi_pos.le]
theorem sof_eq (m) {r} (h : 0 ≤ r) : sof m (r^2) = softCoulomb m r := by
  unfold sof; split_ifs with a; rw [softCoulomb_eq_boys]; rw [sqrt_sq h, softCoulomb_eq_erf]; rintro rfl; /-> h : 0 ≤ 0;  a : ¬0 ^ 2 < 123e-8  ⊢ False -/ norm_num at a
theorem ub_h (p q) : form₁ (fun y => -(nuclei.map fun n => n.1/‖y - n.2‖).sum) (ub p) (ub q) = uh p q := by
  have h := add_pos (ua_pos p) (ua_pos q)
  --> h : 0 < ua p + ua q
  have e (A : ℕ) : (!₂[nX A 0, nX A 1, nX A 2] : Space) = ctr A := rfl
  simp only [nuclei_eq, sum_nucleiOf, e]
  --> ⊢ form₁ (fun y => -∑ x ∈ range 34, nZ x / ‖y - ctr x‖) (ub p) (ub q) = uh p q
  rw [form₁_eq (by fp) (ub_t p) (ub_t q), uh, mul_sub, sub_eq_add_neg (_ * _)]; congr 1
  --> ⊢ ∑ k, (∫ (x : Space), pd (unit k) (ub p) x * pd (unit k) (ub q) x) / 2 = uS p q * (umu p q * (3 - 2 * umu p q * ud p q))
  · have s (A B) : qm_slopes (ua p) A 0 (ua q) B 0 = 2 * umu p q * (1 - 2*umu p q*(A-B)^2) * qm_overlap (ua p) A 0 (ua q) B 0 := by
      simp only [qm_slopes, qm_overlap, qm_product, umu]; generalize rexp _ = g; generalize √_ = w
      --> g w : ℝ  ⊢ (long)
      simp [Gaussian.expansion_left, Gaussian.expansion_right, Gaussian.raise, Gaussian.expansion_eq_zero, e00]; field_simp; /-> ⊢ ua p * ua q * g * (2 * ua p * ua q * (B - A) * (A - B) + (ua p + ua q)) * w = ua p * ua q * g * w * (ua p + ua q - 2 * ua p * ua q * (A - B) ^ 2) -/ ring
    rw [← ub_ov]; unfold ub
    --> ⊢ ∑ k, (∫ (x : Space), pd (unit k) (fun x => |unn p| * gto (ua p) (uc p) 0 x) x * pd (unit k) (fun x => |unn q| * gto (ua q) (uc q) 0 x) x) / 2 = (∫ (x : Space), |unn p| * gto (ua p) (uc p) 0 x * (|unn q| * gto (ua q) (uc q) 0 x)) * …
    simp only [pd_const_mul, mul_mul_mul_comm |unn p| _ |unn q|, integral_const_mul, gto_slopes h, gto_overlap h]
    --> ⊢ ∑ x, (|unn p| * |unn q| * ∏ x_1, if x_1 = x then qm_slopes (ua p) ((uc p).ofLp x_1) (0 x_1) (ua q) ((uc q).ofLp x_1) (0 x_1) else qm_overlap (ua p) ((uc p).ofLp x_1) (0 x_1) (ua q) ((uc q).ofLp x_1) (0 x_1)) / 2 = (|unn p| * |unn q| * ∏ x, qm_overlap (ua p) ((uc p).ofLp x) (0 x) (ua q) ((uc q).ofLp x) (0 x)) * …
    simp [Fin.sum_univ_three, Fin.prod_univ_three, s, ud, s3, uc_ap]; ring
  --> ⊢ ∫ (x : Space), (-∑ x_1 ∈ range 34, nZ x_1 / ‖x - ctr x_1‖) * (ub p x * ub q x) = -(uS p q * ∑ A ∈ range 34, nZ A * sof (√(ua p + ua q)) (∑ k ∈ range 3, (uP p q k - nX A k) ^ 2))
  · simp only [neg_mul, integral_neg, sum_mul, mul_sum]; rw [integral_finsetSum _ fun _ _ => by fp]; congr! 2 with A
    --> A : ℕ;  a✝ : A ∈ range 34
    --> ⊢ ∫ (a : Space), nZ A / ‖a - ctr A‖ * (ub p a * ub q a) = uS p q * (nZ A * …)
    rw [show ∑ k ∈ range 3, (uP p q k - nX A k)^2 = ‖uQ p q - ctr A‖^2 by simp [nsq, s3, uQ_ap], sof_eq _ (norm_nonneg _)]
    --> ⊢ … = uS p q * (nZ A * softCoulomb √(ua p + ua q) ‖uQ p q - ctr A‖)
    simp only [ub_mul, div_eq_mul_one_div (nZ A), mul_mul_mul_comm (nZ A)]
    --> ⊢ ∫ (a : Space), nZ A * (uS p q / √(π / (ua p + ua q)) ^ 3) * (1 / ‖a - ctr A‖ * hermiteGauss (ua p + ua q) 0 (uQ p q - a)) = …
    rw [integral_const_mul, hermiteGauss_coulomb h, hc0 h, sq3 h]; /-> ⊢ nZ A * (uS p q / (π / (ua p + ua q) * (√π / √(ua p + ua q)))) * (2 * π / (ua p + ua q) * (√π / (2 * √(ua p + ua q)) * …)) = uS p q * (nZ A * softCoulomb √(ua p + ua q) ‖uQ p q - ctr A‖) -/ field_simp
def uv (p q r s : ℕ) := softCoulomb (1/√(1/(ua p + ua q) + 1/(ua r + ua s))) ‖uQ p q - uQ r s‖
theorem ub_g (p q r s) : ∫ y, ∫ z, (ub p * ub q) y * (ub r * ub s) z / ‖y - z‖ = uS p q * uS r s * uv p q r s := by
  have h := add_pos (ua_pos p) (ua_pos q); have g := add_pos (ua_pos r) (ua_pos s)
  --> h : 0 < ua p + ua q;  g : 0 < ua r + ua s
  simp only [Pi.mul_apply, ub_mul, uv]
  --> ⊢ ∫ (y : Space) (z : Space), uS p q / √(π / (ua p + ua q)) ^ 3 * hermiteGauss (ua p + ua q) 0 (uQ p q - y) * (uS r s / √(π / (ua r + ua s)) ^ 3 * hermiteGauss (ua r + ua s) 0 (uQ r s - z)) / ‖y - z‖ = uS p q * uS r s * softCoulomb (1 / √(1 / (ua p + ua q) + 1 / (ua r + ua s))) ‖uQ p q - uQ r s‖
  generalize ua p + ua q = a at *; generalize ua r + ua s = b at *
  --> a : ℝ;  h : 0 < a;  b : ℝ;  g : 0 < b
  --> ⊢ ∫ (y : Space) (z : Space), uS p q / √(π / a) ^ 3 * hermiteGauss a 0 (uQ p q - y) * (uS r s / √(π / b) ^ 3 * hermiteGauss b 0 (uQ r s - z)) / ‖y - z‖ = uS p q * uS r s * softCoulomb (1 / √(1 / a + 1 / b)) ‖uQ p q - uQ r s‖
  simp only [mul_mul_mul_comm (uS p q / _), mul_div_assoc (uS p q / _ * _), integral_const_mul]
  --> ⊢ uS p q / √(π / a) ^ 3 * (uS r s / √(π / b) ^ 3) * ∫ (a_1 : Space) (a_2 : Space), hermiteGauss a 0 (uQ p q - a_1) * hermiteGauss b 0 (uQ r s - a_2) / ‖a_1 - a_2‖ = …
  rw [hermiteGauss_repulsion h g, add_zero, hc0 (by positivity), sq3 h, sq3 g, show 1/√(1/a+1/b) = √(a*b/(a+b)) by rw [one_div, ← sqrt_inv]; congr 1; field_simp; /-> ⊢ a + b = b + a -/ ring]
  --> ⊢ uS p q / (π / a * (√π / √a)) * (uS r s / (π / b * (√π / √b))) * (2 * π ^ 2 * √(π / (a + b)) / (a * b) * ((-1) ^ (0 0 + 0 1 + 0 2) * (√π / (2 * √(a * b / (a + b))) * softCoulomb √(a * b / (a + b)) ‖uQ p q - uQ r s‖))) = uS p q * uS r s * softCoulomb √(a * b / (a + b)) ‖uQ p q - uQ r s‖
  generalize softCoulomb _ _ = v
  --> v : ℝ
  --> ⊢ … * (… * ((-1) ^ (0 0 + 0 1 + 0 2) * (√π / (2 * √(a * b / (a + b))) * v))) = uS p q * uS r s * v
  rw [sqrt_div pi_pos.le, sqrt_div (by positivity), sqrt_mul h.le]; simp only [Pi.zero_apply, add_zero, pow_zero]; /-> ⊢ … * (2 * π ^ 2 * (√π / √(a + b)) / (a * b) * (1 * (√π / (2 * (√a * √b / √(a + b))) * v))) = uS p q * uS r s * v -/ field_simp
theorem boys_tay (x) {d : ℝ} (h : 0 ≤ d) : boys 0 x - d * boys 1 x ≤ boys 0 (x+d) ∧ boys 0 (x+d) ≤ boys 0 x - d * boys 1 x + d^2 * boys 2 x := by
  have I {f : ℝ → ℝ} (h : Continuous f) : IntervalIntegrable f volume 0 1 := h.intervalIntegrable _ _
  simp only [boys, ← intervalIntegral.integral_const_mul]
  rw [← intervalIntegral.integral_sub (I (by fp)) (I (by fp)), ← intervalIntegral.integral_add (I (by fp)) (I (by fp))]
  constructor <;> refine intervalIntegral.integral_mono_on zero_le_one (I (by fp)) (I (by fp)) fun t _ => ?_ <;>
    rw [show -(x+d)*t^2 = -x*t^2 + -(d*t^2) by ring, exp_add] <;> have p := (exp_pos (-x*t^2)).le <;> generalize rexp (-x*t^2) = g at p ⊢ <;> generalize hE : rexp (-(d*t^2)) = E <;> norm_num only <;> subst hE
  --> t : ℝ;  x✝ : t ∈ Set.Icc 0 1;  g : ℝ;  p : 0 ≤ g
  --> ⊢ t ^ 0 * g - d * (t ^ 2 * g) ≤ t ^ 0 * (g * rexp (-(d * t ^ 2)))
  · linarith [mul_le_mul_of_nonneg_left (add_one_le_exp (-(d*t^2))) p]
  --> t : ℝ;  x✝ : t ∈ Set.Icc 0 1;  g : ℝ;  p : 0 ≤ g
  --> ⊢ t ^ 0 * (g * rexp (-(d * t ^ 2))) ≤ t ^ 0 * g - d * (t ^ 2 * g) + d ^ 2 * (t ^ 4 * g)
  · have k (z : ℝ) (hz : 0 ≤ z) : exp (-z) ≤ 1 - z + z^2 := by
      rw [exp_neg, inv_le_iff_one_le_mul₀ (exp_pos _)]
      --> ⊢ 1 ≤ (1 - z + z ^ 2) * rexp z
      nlinarith [mul_le_mul_of_nonneg_left (add_one_le_exp z) (by nlinarith [sq_nonneg (z-1)] : 0 ≤ 1-z+z^2), pow_nonneg hz 3]
    linarith [mul_le_mul_of_nonneg_left (k (d*t^2) (by positivity)) p]
theorem ndiv (a b : ℕ) : ((a/b : ℕ) : ℝ) ≤ (a:ℝ)/b ∧ ((a:ℝ)+1)/b ≤ (a/b : ℕ) + 1 := ⟨Nat.cast_div_le, by
  rcases b.eq_zero_or_pos with rfl | h; simp
  rw [div_le_iff₀' (by positivity)]; exact_mod_cast Nat.lt_mul_div_succ a h⟩
theorem bq_ok (U : Up.Facts) (d) : ∀ (l X : ℕ) (y : ℝ), l + d = 6 → X < 2147483648 * 16^d → (l = 0 ∨ 134217728 ≤ X) → X ≤ y → y ≤ X+1 →
    |boys 0 (y / 32768 * stp l) - bq d l X / 1073741824| ≤ 0.000000017 := by
  induction d using Nat.strong_induction_on with | _ d ih =>
  --> ih : ∀ m < d, ∀ (l X : ℕ) (y : ℝ), l + m = 6 → X < 2147483648 * 16 ^ m → l = 0 ∨ 134217728 ≤ X → ↑X ≤ y → y ≤ ↑X + 1 → |boys 0 (y / 32768 * stp l) - ↑(bq m l X) / 1073741824| ≤ 17e-9
  intro l X y hl hX h0 y1 y2
  --> l X : ℕ;  y : ℝ;  hl : l + d = 6;  hX : X < 2147483648 * 16 ^ d;  h0 : l = 0 ∨ 134217728 ≤ X
  --> y1 : ↑X ≤ y;  y2 : y ≤ ↑X + 1
  rw [bq]; split_ifs with a b
  --> a : X < 2147483648
  --> ⊢ |boys 0 (y / 32768 * stp l) - ↑(TI l (X / 32768) 0 - TI l (X / 32768) 1 * (X % 32768) / 32768) / 1073741824| ≤ 17e-9
  · have c : l = 0 ∨ 4096 ≤ X/32768 := by omega
    obtain ⟨h1, h2, h3, h4⟩ := (U.2.2.2.1 l (by omega) (X/32768) (by omega)).resolve_left (not_not.2 c)
    --> h1 : TI l (X / 32768) 1 ≤ TI l (X / 32768) 0
    --> h2 : |BT l (X / 32768) 0 * 1073741824 - ↑(TI l (X / 32768) 0)| ≤ 0.501
    --> h3 : |BT l (X / 32768) 1 * 1073741824 - ↑(TI l (X / 32768) 1)| ≤ 0.501
    --> h4 : BT l (X / 32768) 2 + BT l (X / 32768) 1 / 32768 ≤ 15e-9
    simp only [BT, if_pos c, abs_le] at h2 h3 h4
    --> h2 : -0.501 ≤ boys 0 (↑(X / 32768) * stp l) * stp l ^ 0 * 1073741824 - ↑(TI l (X / 32768) 0) ∧ boys 0 (↑(X / 32768) * stp l) * stp l ^ 0 * 1073741824 - ↑(TI l (X / 32768) 0) ≤ 0.501
    --> h3 : -0.501 ≤ boys 1 (↑(X / 32768) * stp l) * stp l ^ 1 * 1073741824 - ↑(TI l (X / 32768) 1) ∧ boys 1 (↑(X / 32768) * stp l) * stp l ^ 1 * 1073741824 - ↑(TI l (X / 32768) 1) ≤ 0.501
    --> h4 : boys 2 (↑(X / 32768) * stp l) * stp l ^ 2 + boys 1 (↑(X / 32768) * stp l) * stp l ^ 1 / 32768 ≤ 15e-9
    have e : (X:ℝ) = 32768 * (X/32768 : ℕ) + (X%32768 : ℕ) := by exact_mod_cast (Nat.div_add_mod X 32768).symm
    have f1 : X%32768 < 32768 := by omega
    generalize X/32768 = i at *; generalize X%32768 = f at *
    --> i : ℕ;  c : l = 0 ∨ 4096 ≤ i;  h1 : TI l i 1 ≤ TI l i 0
    --> h2 : -0.501 ≤ boys 0 (↑i * stp l) * stp l ^ 0 * 1073741824 - ↑(TI l i 0) ∧ boys 0 (↑i * stp l) * stp l ^ 0 * 1073741824 - ↑(TI l i 0) ≤ 0.501
    --> h3 : -0.501 ≤ boys 1 (↑i * stp l) * stp l ^ 1 * 1073741824 - ↑(TI l i 1) ∧ boys 1 (↑i * stp l) * stp l ^ 1 * 1073741824 - ↑(TI l i 1) ≤ 0.501
    --> h4 : boys 2 (↑i * stp l) * stp l ^ 2 + boys 1 (↑i * stp l) * stp l ^ 1 / 32768 ≤ 15e-9;  f : ℕ
    --> f1 : f < 32768;  e : ↑X = 32768 * ↑i + ↑f
    --> ⊢ |boys 0 (y / 32768 * stp l) - ↑(TI l i 0 - TI l i 1 * f / 32768) / 1073741824| ≤ 17e-9
    have f2 : (f:ℝ) + 1 ≤ 32768 := by exact_mod_cast f1
    have f0 : (0:ℝ) ≤ f := by positivity
    rw [Nat.cast_sub (le_trans (Nat.div_le_of_le_mul (by nlinarith)) h1)]
    --> ⊢ |boys 0 (y / 32768 * stp l) - (↑(TI l i 0) - ↑(TI l i 1 * f / 32768)) / 1073741824| ≤ 17e-9
    obtain ⟨n1, n2⟩ := ndiv (TI l i 1 * f) 32768; push_cast at n1 n2
    --> n1 : ↑(TI l i 1 * f / 32768) ≤ ↑(TI l i 1) * ↑f / 32768
    --> n2 : (↑(TI l i 1) * ↑f + 1) / 32768 ≤ ↑(TI l i 1 * f / 32768) + 1
    have sp : 0 ≤ stp l := by unfold stp; /-> ⊢ 0 ≤ 16 ^ l / 4096 -/ positivity
    obtain ⟨z, rfl⟩ : ∃ z, y = 32768*(i+z) := ⟨y/32768-i, by ring⟩
    --> ⊢ |boys 0 (32768 * (↑i + z) / 32768 * stp l) - (↑(TI l i 0) - ↑(TI l i 1 * f / 32768)) / 1073741824| ≤ 17e-9
    have z0 : 0 ≤ z := by linarith
    obtain ⟨t1, t2⟩ := boys_tay (i*stp l) (mul_nonneg z0 sp)
    --> t1 : boys 0 (↑i * stp l) - z * stp l * boys 1 (↑i * stp l) ≤ boys 0 (↑i * stp l + z * stp l)
    --> t2 : boys 0 (↑i * stp l + z * stp l) ≤ boys 0 (↑i * stp l) - z * stp l * boys 1 (↑i * stp l) + (z * stp l) ^ 2 * boys 2 (↑i * stp l)
    rw [show 32768*(i+z)/32768*stp l = i*stp l + z*stp l by ring, abs_le]
    --> ⊢ -17e-9 ≤ boys 0 (↑i * stp l + z * stp l) - … ∧ boys 0 (↑i * stp l + z * stp l) - (↑(TI l i 0) - ↑(TI l i 1 * f / 32768)) / 1073741824 ≤ 17e-9
    have b1 := mul_nonneg (boys_nonneg 1 (i*stp l)) sp; have b2 := mul_nonneg (boys_nonneg 2 (i*stp l)) (sq_nonneg (stp l))
    --> b1 : 0 ≤ boys 1 (↑i * stp l) * stp l;  b2 : 0 ≤ boys 2 (↑i * stp l) * stp l ^ 2
    have := mul_le_mul_of_nonneg_left (pow_le_one₀ z0 (by linarith) : z^2 ≤ 1) b2
    --> this : boys 2 (↑i * stp l) * stp l ^ 2 * z ^ 2 ≤ boys 2 (↑i * stp l) * stp l ^ 2 * 1
    have := mul_le_mul_of_nonneg_left (by linarith : f ≤ 32768*z) b1
    --> this : boys 1 (↑i * stp l) * stp l * ↑f ≤ boys 1 (↑i * stp l) * stp l * (32768 * z)
    have := mul_le_mul_of_nonneg_left (by linarith : 32768*z ≤ f+1) b1
    --> this : boys 1 (↑i * stp l) * stp l * (32768 * z) ≤ boys 1 (↑i * stp l) * stp l * (↑f + 1)
    have := mul_le_mul_of_nonneg_left h3.1 f0; have := mul_le_mul_of_nonneg_left h3.2 f0
    --> this✝ : ↑f * -0.501 ≤ ↑f * (boys 1 (↑i * stp l) * stp l ^ 1 * 1073741824 - ↑(TI l i 1))
    --> this : ↑f * (boys 1 (↑i * stp l) * stp l ^ 1 * 1073741824 - ↑(TI l i 1)) ≤ ↑f * 0.501
    constructor <;> linarith [h2.1, h2.2]
  --> a : ¬X < 2147483648;  b : d = 0  ⊢ |boys 0 (y / 32768 * stp l) - ↑0 / 1073741824| ≤ 17e-9
  · subst b; /-> ih : ∀ m < 0, ∀ (l X : ℕ) (y : ℝ), l + m = 6 → X < 2147483648 * 16 ^ m → l = 0 ∨ 134217728 ≤ X → ↑X ≤ y → y ≤ ↑X + 1 → |boys 0 (y / 32768 * stp l) - ↑(bq m l X) / 1073741824| ≤ 17e-9;  hl : l + 0 = 6;  hX : X < 2147483648 * 16 ^ 0 -/ omega
  --> a : ¬X < 2147483648;  b : ¬d = 0
  --> ⊢ |boys 0 (y / 32768 * stp l) - ↑(bq (d - 1) (l + 1) (X / 16)) / 1073741824| ≤ 17e-9
  · obtain ⟨n1, n2⟩ := ndiv X 16; push_cast at n1 n2
    --> n1 : ↑(X / 16) ≤ ↑X / 16;  n2 : (↑X + 1) / 16 ≤ ↑(X / 16) + 1
    obtain ⟨d, rfl⟩ := Nat.exists_eq_add_one_of_ne_zero b
    --> ih : ∀ m < d + 1, …;  hl : l + (d + 1) = 6;  hX : X < 2147483648 * 16 ^ (d + 1);  b : ¬d + 1 = 0
    --> ⊢ |boys 0 (y / 32768 * stp l) - ↑(bq (d + 1 - 1) (l + 1) (X / 16)) / 1073741824| ≤ 17e-9
    rw [show y/32768*stp l = y/16/32768*stp (l+1) by unfold stp; /-> ⊢ y / 32768 * (16 ^ l / 4096) = y / 16 / 32768 * (16 ^ (l + 1) / 4096) -/ ring]
    --> ⊢ |boys 0 (y / 16 / 32768 * stp (l + 1)) - ↑(bq (d + 1 - 1) (l + 1) (X / 16)) / 1073741824| ≤ 17e-9
    exact ih d (by omega) _ _ _ (by omega) (by rw [pow_succ] at hX; omega) (by omega) (by linarith) (by linarith)
theorem soft_lip {m n r s : ℝ} (hn : 0 ≤ n) : |softCoulomb m r - softCoulomb n s| ≤ 2/√π * (|m-n| + n^2*|r-s|) := by
  have I (r a b : ℝ) : IntervalIntegrable (fun t : ℝ => exp (-t^2*r^2)) volume a b := Continuous.intervalIntegrable (by fp) _ _
  simp only [softCoulomb]; rw [← mul_sub, abs_mul, abs_of_nonneg (by positivity : 0 ≤ 2/√π)]; gcongr
  --> ⊢ |(∫ (t : ℝ) in 0..m, rexp (-t ^ 2 * r ^ 2)) - ∫ (t : ℝ) in 0..n, rexp (-t ^ 2 * s ^ 2)| ≤ |m - n| + n ^ 2 * |r - s|
  refine (abs_sub_le _ (∫ t in 0..n, exp (-t^2*r^2)) _).trans (add_le_add ?_ ?_)
  --> ⊢ |(∫ (t : ℝ) in 0..m, rexp (-t ^ 2 * r ^ 2)) - ∫ (t : ℝ) in 0..n, rexp (-t ^ 2 * r ^ 2)| ≤ |m - n|
  · rw [intervalIntegral.integral_interval_sub_left (I _ _ _) (I _ _ _), ← one_mul |m-n|]
    --> ⊢ |∫ (x : ℝ) in n..m, rexp (-x ^ 2 * r ^ 2)| ≤ 1 * |m - n|
    exact intervalIntegral.norm_integral_le_of_norm_le_const (E := ℝ) fun t _ => by simp; /-> t : ℝ;  x✝ : t ∈ Set.uIoc n m  ⊢ 0 ≤ t ^ 2 * r ^ 2 -/ positivity
  --> ⊢ |(∫ (t : ℝ) in 0..n, rexp (-t ^ 2 * r ^ 2)) - ∫ (t : ℝ) in 0..n, rexp (-t ^ 2 * s ^ 2)| ≤ n ^ 2 * |r - s|
  · rw [← intervalIntegral.integral_sub (I _ _ _) (I _ _ _)]
    --> ⊢ |∫ (x : ℝ) in 0..n, rexp (-x ^ 2 * r ^ 2) - rexp (-x ^ 2 * s ^ 2)| ≤ n ^ 2 * |r - s|
    refine (intervalIntegral.norm_integral_le_of_norm_le_const (E := ℝ) (C := n*|r-s|) fun t ht => ?_).trans_eq (by simp [abs_of_nonneg hn]; /-> ⊢ n * |r - s| * n = n ^ 2 * |r - s| -/ ring)
    --> t : ℝ;  ht : t ∈ Set.uIoc 0 n  ⊢ ‖rexp (-t ^ 2 * r ^ 2) - rexp (-t ^ 2 * s ^ 2)‖ ≤ n * |r - s|
    rw [Set.uIoc_of_le hn] at ht
    --> ht : t ∈ Set.Ioc 0 n
    have := convex_univ.norm_image_sub_le_of_norm_hasDerivWithin_le (C := 1) (x := t*s) (y := t*r)
      (fun (x : ℝ) _ => ((hasDerivAt_pow 2 x).fun_neg.exp).hasDerivWithinAt) (fun x _ => by
        --> x : ℝ;  x✝ : x ∈ Set.univ  ⊢ ‖rexp (-x ^ 2) * -(↑2 * x ^ (2 - 1))‖ ≤ 1
        simp [exp_neg]; rw [inv_mul_le_iff₀ (exp_pos _)]; nlinarith [add_one_le_exp (x^2), sq_abs x, sq_nonneg (|x|-1)]) trivial trivial
    --> this : ‖rexp (-(t * r) ^ 2) - rexp (-(t * s) ^ 2)‖ ≤ 1 * ‖t * r - t * s‖
    simp only [mul_pow, neg_mul, ← mul_sub, norm_mul, Real.norm_eq_abs, one_mul, abs_of_pos ht.1] at this ⊢
    --> this : |rexp (-(t ^ 2 * r ^ 2)) - rexp (-(t ^ 2 * s ^ 2))| ≤ t * |r - s|
    --> ⊢ |rexp (-(t ^ 2 * r ^ 2)) - rexp (-(t ^ 2 * s ^ 2))| ≤ n * |r - s|
    exact this.trans (by gcongr; /-> ⊢ t ≤ n -/ exact ht.2)
theorem sqd_c (a b : ℕ) : (sqd a b : ℝ) = ((a:ℝ)-b)^2 := by rcases le_total a b with h | h <;> simp [sqd, h] <;> ring
theorem hf_pos (p q) : 0 < hfa p q := by unfold hfa; /-> ⊢ 0 < if p = q then 1 / 2 else 1 -/ split_ifs <;> norm_num
theorem cls_ok (U : Up.Facts) {p q} (hp : p < un) (hq : q < un) : cls p q < uE*uE ∧ csw (cls p q) = 1/(ua p + ua q) := by
  have k {a b} (ha : a < uE) (hb : b < uE) : a*uE+b < uE*uE ∧ csw (a*uE+b) = 1/(uea a + uea b) := ⟨by nlinarith, by
    --> a b : ℕ;  ha : a < uE;  hb : b < uE  ⊢ csw (a * uE + b) = 1 / (uea a + uea b)
    rw [csw, Nat.mul_add_mod_of_lt hb, add_comm _ b, Nat.add_mul_div_right _ _ (by omega), Nat.div_eq_of_lt hb, zero_add]⟩
  have := k (max_lt (U.1.2 p hp) (U.1.2 q hq)) ((min_le_left _ (uce q)).trans_lt (U.1.2 p hp))
  --> this : max (uce p) (uce q) * uE + min (uce p) (uce q) < uE * uE ∧ csw (max (uce p) (uce q) * uE + min (uce p) (uce q)) = 1 / (uea (max (uce p) (uce q)) + uea (min (uce p) (uce q)))
  refine ⟨this.1, this.2.trans ?_⟩
  --> ⊢ 1 / (uea (max (uce p) (uce q)) + uea (min (uce p) (uce q))) = 1 / (ua p + ua q)
  rcases le_total (uce p) (uce q) with h | h <;> simp [h, ua, add_comm]
def VV (p q r s : ℕ) := VI (PI p q 0) (PI p q 1) (PI p q 2) (PI p q 4) r s
theorem VV_ok (U : Up.Facts) {p q r s} (hp : p < un) (hq : q < un) (hr : r < un) (hs : s < un) :
    |uS p q * hfa p q * (uS r s * hfa r s) * uv p q r s - (if PI p q 3 = 0 then 0 else uS p q * hfa p q) * (VV p q r s / 268435456)| ≤ (hfa p q * aab p q) * (hfa r s * aab r s) := by
  obtain ⟨c1, c2⟩ := cls_ok U hp hq; obtain ⟨d1, d2⟩ := cls_ok U hr hs
  --> c1 : cls p q < uE * uE;  c2 : csw (cls p q) = 1 / (ua p + ua q);  d1 : cls r s < uE * uE
  --> d2 : csw (cls r s) = 1 / (ua r + ua s)
  obtain ⟨k1, -, x1⟩ := U.2.1 p hp q hq; obtain ⟨k2, -, x2⟩ := U.2.1 r hr s hs
  --> k1 : |uS p q * hfa p q * 2147483648 - ↑(PI p q 3)| ≤ 0.501
  --> x1 : ∀ k < 3, |(uP p q k + 32) * 134217728 - ↑(PI p q k)| ≤ 0.501 ∧ PI p q k ≤ 8589934592
  --> k2 : |uS r s * hfa r s * 2147483648 - ↑(PI r s 3)| ≤ 0.501
  --> x2 : ∀ k < 3, |(uP r s k + 32) * 134217728 - ↑(PI r s k)| ≤ 0.501 ∧ PI r s k ≤ 8589934592
  obtain ⟨s1, s2, s3, s4⟩ := U.2.2.1 _ c1 _ d1
  --> s1 : 10000 ≤ SI (cls p q) (cls r s)
  --> s2 : |2 / √π * mI (cls p q) (cls r s) * 134217728 - ↑(CI (cls p q) (cls r s))| ≤ 0.501
  --> s3 : ver (cls p q) (cls r s) ≤ cW (cls p q) * cW (cls r s)
  --> s4 : (2 / √π * (1 / √(csw (cls p q) + csw (cls r s))) + ver (cls p q) (cls r s)) * 0.501 / 2147483648 + 1 / 268435456 ≤ min (cW (cls p q) * cT (cls r s)) (cT (cls p q) * cW (cls r s))
  have p4 (p q) : PI p q 4 = cls p q := by simp [PI]
  have ha (p q) : hfa p q * aab p q = uS p q * hfa p q * cW (cls p q) + cT (cls p q) := by have := hf_pos p q; unfold aab; /-> this : 0 < hfa p q  ⊢ hfa p q * (uS p q * cW (cls p q) + cT (cls p q) / hfa p q) = uS p q * hfa p q * cW (cls p q) + cT (cls p q) -/ field_simp
  have z (a b : ℕ) : (if a = 0 then 0 else b*a/536870912) = b*a/536870912 := by split_ifs with h <;> simp [h]
  rw [VV, VI, z, p4, p4, ha, ha, uv, ← c2, ← d2]
  --> ⊢ |… * softCoulomb (1 / √(csw (cls p q) + csw (cls r s))) ‖uQ p q - uQ r s‖ - … * (↑(bq 6 0 ((sqd (PI p q 0) (PI r s 0) + sqd (PI p q 1) (PI r s 1) + sqd (PI p q 2) (PI r s 2)) / SI (cls p q) (cls r s)) * CI (cls p q) (cls r s) / 2147483648 * PI r s 3 / 536870912) / 268435456)| ≤ (uS p q * hfa p q * cW (cls p q) + cT (cls p q)) * (uS r s * hfa r s * cW (cls r s) + cT (cls r s))
  generalize cls p q = c at *; generalize cls r s = d at *
  --> c : ℕ;  c1 : c < uE * uE;  c2 : csw c = 1 / (ua p + ua q);  d : ℕ;  d1 : d < uE * uE
  --> d2 : csw d = 1 / (ua r + ua s);  s1 : 10000 ≤ SI c d
  --> s2 : |2 / √π * mI c d * 134217728 - ↑(CI c d)| ≤ 0.501;  s3 : ver c d ≤ cW c * cW d
  --> s4 : (2 / √π * (1 / √(csw c + csw d)) + ver c d) * 0.501 / 2147483648 + 1 / 268435456 ≤ min (cW c * cT d) (cT c * cW d)
  --> ⊢ |… * softCoulomb (1 / √(csw c + csw d)) ‖uQ p q - uQ r s‖ - … * (↑(bq 6 0 (… / SI c d) * CI c d / 2147483648 * PI r s 3 / 536870912) / 268435456)| ≤ (uS p q * hfa p q * cW c + cT c) * (uS r s * hfa r s * cW d + cT d)
  let R : Space := .toLp 2 fun k : Fin 3 => ((PI p q k : ℝ) - PI r s k)/134217728
  have hR : |‖uQ p q - uQ r s‖ - ‖R‖| ≤ 0.000000013 := by
    refine (abs_norm_sub_norm_le _ _).trans (le_of_sq_le_sq ?_ (by norm_num))
    --> ⊢ ‖uQ p q - uQ r s - R‖ ^ 2 ≤ 13e-9 ^ 2
    have k (k : Fin 3) : (uQ p q - uQ r s - R) k^2 ≤ (1.002/134217728)^2 := by
      have a := abs_le.1 (x1 k k.2).1; have b := abs_le.1 (x2 k k.2).1
      --> a : -0.501 ≤ (uP p q ↑k + 32) * 134217728 - ↑(PI p q ↑k) ∧ (uP p q ↑k + 32) * 134217728 - ↑(PI p q ↑k) ≤ 0.501
      --> b : -0.501 ≤ (uP r s ↑k + 32) * 134217728 - ↑(PI r s ↑k) ∧ (uP r s ↑k + 32) * 134217728 - ↑(PI r s ↑k) ≤ 0.501
      simp only [PiLp.sub_apply, uQ_ap, R]; /-> ⊢ (uP p q ↑k - uP r s ↑k - (↑(PI p q ↑k) - ↑(PI r s ↑k)) / 134217728) ^ 2 ≤ (1.002 / 134217728) ^ 2 -/ apply sq_le_sq' <;> linarith [a.1, a.2, b.1, b.2]
    rw [nsq]; /-> ⊢ (uQ p q - uQ r s - R).ofLp 0 ^ 2 + (uQ p q - uQ r s - R).ofLp 1 ^ 2 + (uQ p q - uQ r s - R).ofLp 2 ^ 2 ≤ 13e-9 ^ 2 -/ linarith [k 0, k 1, k 2]
  have sb (k) (h : k < 3) : sqd (PI p q k) (PI r s k) ≤ 8589934592 * 8589934592 :=
    Nat.mul_self_le_mul_self ((Nat.sub_le _ _).trans (max_le (x1 k h).2 (x2 k h).2))
  have b0 := sb 0 (by omega); have b1 := sb 1 (by omega); have b2 := sb 2 (by omega)
  --> b0 : sqd (PI p q 0) (PI r s 0) ≤ 8589934592 * 8589934592
  --> b1 : sqd (PI p q 1) (PI r s 1) ≤ 8589934592 * 8589934592
  --> b2 : sqd (PI p q 2) (PI r s 2) ≤ 8589934592 * 8589934592
  generalize hQ : sqd (PI p q 0) (PI r s 0) + sqd (PI p q 1) (PI r s 1) + sqd (PI p q 2) (PI r s 2) = Q
  --> Q : ℕ;  hQ : sqd (PI p q 0) (PI r s 0) + sqd (PI p q 1) (PI r s 1) + sqd (PI p q 2) (PI r s 2) = Q
  --> ⊢ |… - … * (↑(bq 6 0 (Q / SI c d) * CI c d / 2147483648 * PI r s 3 / 536870912) / 268435456)| ≤ …
  have eQ : mI c d^2 * ‖R‖^2 = (Q:ℝ)/SI c d/32768*stp 0 := by
    rw [mI, sq_sqrt (by positivity), ← hQ, nsq]; push_cast; simp only [sqd_c, R, stp, Fin.val_zero, Fin.val_one, Fin.val_two]; /-> ⊢ 134217728 / ↑(SI c d) * (((↑(PI p q 0) - ↑(PI r s 0)) / 134217728) ^ 2 + ((↑(PI p q 1) - ↑(PI r s 1)) / 134217728) ^ 2 + ((↑(PI p q 2) - ↑(PI r s 2)) / 134217728) ^ 2) = ((↑(PI p q 0) - ↑(PI r s 0)) ^ 2 + (↑(PI p q 1) - ↑(PI r s 1)) ^ 2 + (↑(PI p q 2) - ↑(PI r s 2)) ^ 2) / ↑(SI c d) / 32768 * (16 ^ 0 / 4096) -/ ring
  have hb := bq_ok U 6 0 (Q/SI c d) (Q/SI c d) rfl (Nat.div_lt_of_lt_mul (by omega)) (.inl rfl) (ndiv _ _).1 (le_trans (by gcongr; linarith) (ndiv _ _).2)
  --> hb : |boys 0 (↑Q / ↑(SI c d) / 32768 * stp 0) - ↑(bq 6 0 (Q / SI c d)) / 1073741824| ≤ 17e-9
  rw [← eQ] at hb
  --> hb : |boys 0 (mI c d ^ 2 * ‖R‖ ^ 2) - ↑(bq 6 0 (Q / SI c d)) / 1073741824| ≤ 17e-9
  have m0 : 0 ≤ mI c d := sqrt_nonneg _
  have sl := (soft_lip (m := 1/√(csw c + csw d)) (r := ‖uQ p q - uQ r s‖) (s := ‖R‖) m0).trans
    (mul_le_mul_of_nonneg_left (add_le_add le_rfl (mul_le_mul_of_nonneg_left hR (sq_nonneg _))) (by positivity))
  --> sl : |softCoulomb (1 / √(csw c + csw d)) ‖uQ p q - uQ r s‖ - softCoulomb (mI c d) ‖R‖| ≤ 2 / √π * (|1 / √(csw c + csw d) - mI c d| + mI c d ^ 2 * 13e-9)
  rw [softCoulomb_eq_boys (mI c d), mul_div_right_comm] at sl
  --> sl : |… - 2 / √π * mI c d * boys 0 (mI c d ^ 2 * ‖R‖ ^ 2)| ≤ …
  have v1 := abs_softCoulomb_le (by positivity : 0 ≤ 1/√(csw c + csw d)) ‖uQ p q - uQ r s‖
  --> v1 : |softCoulomb (1 / √(csw c + csw d)) ‖uQ p q - uQ r s‖| ≤ 2 * (1 / √(csw c + csw d)) / √π
  rw [mul_div_right_comm] at v1
  --> v1 : |softCoulomb (1 / √(csw c + csw d)) ‖uQ p q - uQ r s‖| ≤ 2 / √π * (1 / √(csw c + csw d))
  have B1 : boys 0 (mI c d^2 * ‖R‖^2) ≤ 1 := (boys_antitone 0 (by positivity : 0 ≤ mI c d^2 * ‖R‖^2)).trans (by simp [boys_at_zero])
  generalize softCoulomb _ ‖uQ p q - uQ r s‖ = v at *; generalize boys 0 _ = B at hb sl B1; generalize bq _ _ _ = b at *
  --> v : ℝ;  v1 : |v| ≤ 2 / √π * (1 / √(csw c + csw d));  B : ℝ
  --> sl : |v - 2 / √π * mI c d * B| ≤ 2 / √π * (|1 / √(csw c + csw d) - mI c d| + mI c d ^ 2 * 13e-9)
  --> B1 : B ≤ 1;  b : ℕ;  hb : |B - ↑b / 1073741824| ≤ 17e-9
  --> ⊢ |… * v - … * (↑(b * CI c d / 2147483648 * PI r s 3 / 536870912) / 268435456)| ≤ …
  have hv : |v - (b * CI c d / 2147483648 : ℕ) / 67108864| ≤ ver c d := by
    obtain ⟨n1, n2⟩ := ndiv (b * CI c d) 2147483648; push_cast at n1 n2
    --> n1 : ↑(b * CI c d / 2147483648) ≤ ↑b * ↑(CI c d) / 2147483648
    --> n2 : (↑b * ↑(CI c d) + 1) / 2147483648 ≤ ↑(b * CI c d / 2147483648) + 1
    have C0 : 0 ≤ 2/√π*mI c d := by positivity
    rw [abs_le] at hb sl s2 ⊢; unfold ver
    --> s2 : -0.501 ≤ 2 / √π * mI c d * 134217728 - ↑(CI c d) ∧ 2 / √π * mI c d * 134217728 - ↑(CI c d) ≤ 0.501
    --> sl : -(2 / √π * …) ≤ v - 2 / √π * mI c d * B ∧ v - 2 / √π * mI c d * B ≤ 2 / √π * (|1 / √(csw c + csw d) - mI c d| + mI c d ^ 2 * 13e-9)
    --> hb : -17e-9 ≤ B - ↑b / 1073741824 ∧ B - ↑b / 1073741824 ≤ 17e-9
    --> ⊢ -(2 / √π * (|1 / √(csw c + csw d) - mI c d| + mI c d ^ 2 * 13e-9 + mI c d * 17e-9) + 19e-9) ≤ … ∧ v - ↑(b * CI c d / 2147483648) / 67108864 ≤ 2 / √π * (|1 / √(csw c + csw d) - mI c d| + mI c d ^ 2 * 13e-9 + mI c d * 17e-9) + 19e-9
    have := mul_le_mul_of_nonneg_left hb.1 C0; have := mul_le_mul_of_nonneg_left hb.2 C0
    --> this✝ : 2 / √π * mI c d * -17e-9 ≤ 2 / √π * mI c d * (B - ↑b / 1073741824)
    --> this : 2 / √π * mI c d * (B - ↑b / 1073741824) ≤ 2 / √π * mI c d * 17e-9
    have := mul_le_mul_of_nonneg_left s2.1 b.cast_nonneg; have := mul_le_mul_of_nonneg_left s2.2 b.cast_nonneg
    --> this✝ : ↑b * -0.501 ≤ ↑b * (2 / √π * mI c d * 134217728 - ↑(CI c d))
    --> this : ↑b * (2 / √π * mI c d * 134217728 - ↑(CI c d)) ≤ ↑b * 0.501
    constructor <;> linarith [sl.1, sl.2, hb.1]
  generalize b * CI c d / 2147483648 = w at *
  --> w : ℕ;  hv : |v - ↑w / 67108864| ≤ ver c d  ⊢ |… - … * (↑(w * PI r s 3 / 536870912) / 268435456)| ≤ …
  have K1 := mul_nonneg (uS_nn p q) (hf_pos p q).le; have K2 := mul_nonneg (uS_nn r s) (hf_pos r s).le
  --> K1 : 0 ≤ uS p q * hfa p q;  K2 : 0 ≤ uS r s * hfa r s
  generalize uS p q * hfa p q = k at *; generalize uS r s * hfa r s = k' at *
  --> k : ℝ;  k1 : |k * 2147483648 - ↑(PI p q 3)| ≤ 0.501;  K1 : 0 ≤ k;  k' : ℝ
  --> k2 : |k' * 2147483648 - ↑(PI r s 3)| ≤ 0.501;  K2 : 0 ≤ k'
  --> ⊢ |k * k' * v - (if PI p q 3 = 0 then 0 else k) * …| ≤ (k * cW c + cT c) * (k' * cW d + cT d)
  have W (c) : 0 ≤ cW c := sqrt_nonneg _
  have T (c) : 0 ≤ cT c := by unfold cT; /-> ⊢ 0 ≤ 21e-6 + 1e-6 / √√(csw c) -/ positivity
  obtain ⟨s4, s5⟩ := le_min_iff.1 s4
  --> s4 : (2 / √π * (1 / √(csw c + csw d)) + ver c d) * 0.501 / 2147483648 + 1 / 268435456 ≤ cW c * cT d
  --> s5 : (2 / √π * (1 / √(csw c + csw d)) + ver c d) * 0.501 / 2147483648 + 1 / 268435456 ≤ cT c * cW d
  have e0 := (abs_nonneg _).trans hv
  --> e0 : 0 ≤ ver c d
  split_ifs with h
  --> h : PI p q 3 = 0
  --> ⊢ |k * k' * v - 0 * (↑(w * PI r s 3 / 536870912) / 268435456)| ≤ (k * cW c + cT c) * (k' * cW d + cT d)
  · rw [zero_mul, sub_zero, abs_mul, abs_of_nonneg (mul_nonneg K1 K2)]
    --> ⊢ k * k' * |v| ≤ (k * cW c + cT c) * (k' * cW d + cT d)
    rw [h, abs_le] at k1; push_cast at k1
    --> k1 : -0.501 ≤ k * 2147483648 - 0 ∧ k * 2147483648 - 0 ≤ 0.501
    have : k * |v| ≤ cT c * cW d := by linarith [mul_le_mul_of_nonneg_left k1.2 (abs_nonneg v)]
    linarith [mul_le_mul_of_nonneg_left this K2, mul_nonneg (mul_nonneg K1 (W c)) (add_nonneg (mul_nonneg K2 (W d)) (T d)), mul_nonneg (T c) (T d)]
  --> h : ¬PI p q 3 = 0
  --> ⊢ |k * k' * v - k * (↑(w * PI r s 3 / 536870912) / 268435456)| ≤ (k * cW c + cT c) * (k' * cW d + cT d)
  · rw [mul_assoc, ← mul_sub, abs_mul, abs_of_nonneg K1]
    --> ⊢ k * |k' * v - ↑(w * PI r s 3 / 536870912) / 268435456| ≤ (k * cW c + cT c) * (k' * cW d + cT d)
    have : |k'*v - (w * PI r s 3 / 536870912 : ℕ) / 268435456| ≤ cW c * (k' * cW d + cT d) := by
      obtain ⟨n1, n2⟩ := ndiv (w * PI r s 3) 536870912; push_cast at n1 n2
      --> n1 : ↑(w * PI r s 3 / 536870912) ≤ ↑w * ↑(PI r s 3) / 536870912
      --> n2 : (↑w * ↑(PI r s 3) + 1) / 536870912 ≤ ↑(w * PI r s 3 / 536870912) + 1
      rw [abs_le] at hv k2 v1 ⊢
      --> v1 : -(2 / √π * (1 / √(csw c + csw d))) ≤ v ∧ v ≤ 2 / √π * (1 / √(csw c + csw d))
      --> hv : -ver c d ≤ v - ↑w / 67108864 ∧ v - ↑w / 67108864 ≤ ver c d
      --> k2 : -0.501 ≤ k' * 2147483648 - ↑(PI r s 3) ∧ k' * 2147483648 - ↑(PI r s 3) ≤ 0.501
      --> ⊢ -(cW c * (k' * cW d + cT d)) ≤ … ∧ k' * v - ↑(w * PI r s 3 / 536870912) / 268435456 ≤ cW c * (k' * cW d + cT d)
      have := mul_le_mul_of_nonneg_left hv.1 K2; have := mul_le_mul_of_nonneg_left hv.2 K2; have := mul_le_mul_of_nonneg_left s3 K2
      --> this✝¹ : k' * -ver c d ≤ k' * (v - ↑w / 67108864);  this✝ : k' * (v - ↑w / 67108864) ≤ k' * ver c d
      --> this : k' * ver c d ≤ k' * (cW c * cW d)
      have := mul_le_mul_of_nonneg_left k2.1 w.cast_nonneg; have := mul_le_mul_of_nonneg_left k2.2 w.cast_nonneg
      --> this✝ : ↑w * -0.501 ≤ ↑w * (k' * 2147483648 - ↑(PI r s 3))
      --> this : ↑w * (k' * 2147483648 - ↑(PI r s 3)) ≤ ↑w * 0.501
      constructor <;> linarith [hv.1, v1.2]
    linarith [mul_le_mul_of_nonneg_left this K1, mul_nonneg (T c) (add_nonneg (mul_nonneg K2 (W d)) (T d))]
theorem trs (n) (f : ℕ → ℕ → ℝ) (h : ∀ p q, f p q = f q p) : ∑ p ∈ range n, ∑ q ∈ range n, f p q = 2 * ∑ p ∈ range n, ∑ q ∈ range (p+1), hfa p q * f p q := by
  induction n with
  --> ⊢ ∑ p ∈ range 0, ∑ q ∈ range 0, f p q = 2 * ∑ p ∈ range 0, ∑ q ∈ range (p + 1), hfa p q * f p q
  | zero => simp
  | succ n ih =>
    --> ih : ∑ p ∈ range n, ∑ q ∈ range n, f p q = 2 * ∑ p ∈ range n, ∑ q ∈ range (p + 1), hfa p q * f p q
    --> ⊢ ∑ p ∈ range (n + 1), ∑ q ∈ range (n + 1), f p q = 2 * ∑ p ∈ range (n + 1), …
    rw [sum_range_succ (fun p => ∑ q ∈ range (p+1), _), mul_add, ← ih]
    --> ⊢ … = ∑ p ∈ range n, ∑ q ∈ range n, f p q + 2 * ∑ q ∈ range (n + 1), hfa n q * f n q
    simp only [sum_range_succ, sum_add_distrib]
    --> ⊢ ∑ x ∈ range n, ∑ q ∈ range n, f x q + ∑ q ∈ range n, f n q + (∑ x ∈ range n, f x n + f n n) = ∑ x ∈ range n, ∑ q ∈ range n, f x q + 2 * (∑ q ∈ range n, hfa n q * f n q + hfa n n * f n n)
    rw [sum_congr rfl fun q hq => show hfa n q * f n q = f n q by simp [hfa, (mr hq).ne']]; simp only [h _ n, hfa, if_true]; /-> ⊢ … + (∑ q ∈ range n, f n q + f n n) = ∑ x ∈ range n, ∑ q ∈ range n, f x q + 2 * ((range n).sum (f n) + 1 / 2 * f n n) -/ ring
def T4 (f : ℕ → ℕ → ℕ → ℕ → ℝ) := ∑ p ∈ range un, ∑ q ∈ range un, ∑ r ∈ range un, ∑ s ∈ range un, f p q r s
theorem T4_tri (f : ℕ → ℕ → ℕ → ℕ → ℝ) (a : ∀ p q r s, f p q r s = f p q s r) (b : ∀ p q r s, f p q r s = f r s p q) :
    T4 f = 8 * ∑ p ∈ range un, ∑ q ∈ range (p+1), ∑ r ∈ range (p+1), hfa p r * ∑ s ∈ range (r+1), hfa p q * hfa r s * f p q r s := by
  rw [T4, trs _ _ fun p q => by congr! 2 with r _ s; /-> p q r : ℕ;  a✝¹ : r ∈ range un;  s : ℕ;  a✝ : s ∈ range un  ⊢ f p q r s = f q p r s -/ rw [b, a, b]]
  --> ⊢ 2 * ∑ p ∈ range un, ∑ q ∈ range (p + 1), hfa p q * ∑ r ∈ range un, ∑ s ∈ range un, f p q r s = …
  simp only [trs un (f _ _) (a _ _)]
  --> ⊢ 2 * ∑ x ∈ range un, ∑ x_1 ∈ range (x + 1), hfa x x_1 * (2 * ∑ p ∈ range un, ∑ q ∈ range (p + 1), hfa p q * f x x_1 p q) = …
  trans 4 * ∑ p ∈ range un, ∑ r ∈ range un, ∑ q ∈ range (p+1), ∑ s ∈ range (r+1), hfa p q * hfa r s * f p q r s
  --> ⊢ … = 4 * ∑ p ∈ range un, ∑ r ∈ range un, ∑ q ∈ range (p + 1), …
  · simp only [mul_sum]; refine sum_congr rfl fun p _ => ?_; rw [sum_comm]; /-> p : ℕ;  x✝ : p ∈ range un  ⊢ ∑ y ∈ range un, ∑ x ∈ range (p + 1), ∑ i ∈ range (y + 1), 2 * (hfa p x * (2 * (hfa y i * f p x y i))) = ∑ x ∈ range un, ∑ x_1 ∈ range (p + 1), ∑ i ∈ range (x + 1), 4 * (hfa p x_1 * hfa x i * f p x_1 x i) -/ sring
  --> ⊢ 4 * ∑ p ∈ range un, ∑ r ∈ range un, ∑ q ∈ range (p + 1), … = 8 * ∑ p ∈ range un, ∑ q ∈ range (p + 1), ∑ r ∈ range (p + 1), hfa p r * ∑ s ∈ range (r + 1), hfa p q * hfa r s * f p q r s
  rw [trs _ _ fun p r => by rw [sum_comm]; congr! 2 with s _ q; rw [b]; /-> p r s : ℕ;  a✝¹ : s ∈ range (r + 1);  q : ℕ;  a✝ : q ∈ range (p + 1)  ⊢ hfa p q * hfa r s * f r s p q = hfa r s * hfa p q * f r s p q -/ ring]
  --> ⊢ 4 * (2 * ∑ p ∈ range un, ∑ q ∈ range (p + 1), hfa p q * ∑ q_1 ∈ range (p + 1), ∑ s ∈ range (q + 1), hfa p q_1 * hfa q s * f p q_1 q s) = …
  simp only [mul_sum]; refine sum_congr rfl fun p _ => ?_; rw [sum_comm]; /-> p : ℕ;  x✝ : p ∈ range un  ⊢ ∑ y ∈ range (p + 1), ∑ x ∈ range (p + 1), ∑ i ∈ range (x + 1), 4 * (2 * (hfa p x * (hfa p y * hfa x i * f p y x i))) = ∑ x ∈ range (p + 1), ∑ x_1 ∈ range (p + 1), ∑ i ∈ range (x_1 + 1), 8 * (hfa p x_1 * (hfa p x * hfa x_1 i * f p x x_1 i)) -/ sring
def Gm (p q r s : ℕ) := 2*uD p q*uD r s - (uD p r*uD q s + uD q r*uD p s)/2
def Ga (p q r s : ℕ) := 2* |uD p q| * |uD r s| + (uD p r^2 + uD q s^2 + uD q r^2 + uD p s^2)/4
theorem uD_c (p q) : uD p q = uD q p := by simp only [uD, mul_comm]
theorem aa_c (p q) : aab p q = aab q p := by simp only [aab, uS_c p q, cls, max_comm, min_comm, hfa, eq_comm]
theorem uv_c (p q r s) : uv p q r s = uv p q s r := by simp only [uv, uQ, productCentre, add_comm (ua r), add_comm (ua r * _)]
theorem row_ok (U : Up.Facts) {p q r} (hp : p < un) (hq : q < un) (hr : r < un) : ∑ s ∈ range (r+1), 67108864 * Gm p q r s * VV p q r s ≤ row p q r := by
  simp only [row, ← VV.eq_1]; push_cast
  simp only [sum_mul, mul_sum, ← sum_sub_distrib, ← sum_add_distrib]; refine sum_le_sum fun s hs => ?_
  --> s : ℕ;  hs : s ∈ range (r + 1)
  --> ⊢ … ≤ 4 * uD p q * (↑(VV p q r s) * ↑(DI r s) - ↑(VV p q r s) * 268435456) - uD p r * (↑(VV p q r s) * ↑(DI q s) - ↑(VV p q r s) * 268435456) - uD q r * (↑(VV p q r s) * ↑(DI p s) - ↑(VV p q r s) * 268435456) + (4 * |uD p q| + |uD p r| + |uD q r|) * 0.501 * ↑(VV p q r s)
  have k {a} (h : a < un) (c : ℝ) := abs_le.1 ((abs_mul c _).trans_le (mul_le_mul_of_nonneg_left (U.2.1 a h s (by have := mr hs; omega)).2.1 (abs_nonneg c)))
  --> k : ∀ {a : ℕ}, a < un → ∀ (c : ℝ), -(|c| * 0.501) ≤ c * ((uD a s + 8) * 33554432 - ↑(DI a s)) ∧ c * ((uD a s + 8) * 33554432 - ↑(DI a s)) ≤ |c| * 0.501
  have v : (0:ℝ) ≤ VV p q r s := by positivity
  unfold Gm; /-> ⊢ 67108864 * (2 * uD p q * uD r s - (uD p r * uD q s + uD q r * uD p s) / 2) * ↑(VV p q r s) ≤ … -/ linarith [mul_le_mul_of_nonneg_left (k hr (uD p q)).2 v, mul_le_mul_of_nonneg_left (k hq (uD p r)).1 v, mul_le_mul_of_nonneg_left (k hp (uD q r)).1 v]
theorem e2_le (U : Up.Facts) : T4 (fun p q r s => Gm p q r s * (uS p q * uS r s * uv p q r s) - Ga p q r s * (aab p q * aab r s)) ≤ 8 * ∑ p ∈ range un, ∑ q ∈ range (p+1), uT p q := by
  rw [T4_tri _ (fun p q r s => by simp only [Gm, Ga, uv_c p q r s, uS_c r s, aa_c r s, uD_c r s]; ring)
    fun p q r s => by simp only [Gm, Ga, uv, uD_c r p, uD_c s q, uD_c s p, uD_c r q, norm_sub_rev (uQ r s), add_comm (1/(ua r + ua s))]; /-> p q r s : ℕ  ⊢ (long) -/ ring]
  --> ⊢ 8 * ∑ p ∈ range un, ∑ q ∈ range (p + 1), ∑ r ∈ range (p + 1), hfa p r * ∑ s ∈ range (r + 1), hfa p q * hfa r s * (… - Ga p q r s * (aab p q * aab r s)) ≤ …
  refine mul_le_mul_of_nonneg_left (sum_le_sum fun p hp => sum_le_sum fun q hq => ?_) (by norm_num)
  --> p : ℕ;  hp : p ∈ range un;  q : ℕ;  hq : q ∈ range (p + 1)
  --> ⊢ ∑ r ∈ range (p + 1), hfa p r * ∑ s ∈ range (r + 1), hfa p q * hfa r s * (Gm p q r s * (uS p q * uS r s * uv p q r s) - Ga p q r s * (aab p q * aab r s)) ≤ uT p q
  simp only [mem_range] at hp hq
  --> hp : p < un;  hq : q < p + 1
  have e : uT p q = ∑ r ∈ range (p+1), hfa p r * ((if PI p q 3 = 0 then 0 else uS p q * hfa p q) / 18014398509481984 * row p q r) := by
    simp only [uT, show ¬ p < q by omega, false_or]; split_ifs; simp; rw [mul_sum]; /-> h✝ : ¬PI p q 3 = 0  ⊢ ∑ i ∈ range (p + 1), uS p q * hfa p q / 18014398509481984 * (hfa p i * row p q i) = ∑ x ∈ range (p + 1), hfa p x * (uS p q * hfa p q / 18014398509481984 * row p q x) -/ sring
  rw [e]; refine sum_le_sum fun r hr => mul_le_mul_of_nonneg_left ?_ (hf_pos _ _).le
  --> r : ℕ;  hr : r ∈ range (p + 1)
  --> ⊢ … ≤ (if PI p q 3 = 0 then 0 else uS p q * hfa p q) / 18014398509481984 * row p q r
  have hr := mr hr
  --> hr : r < p + 1
  refine le_trans ?_ (mul_le_mul_of_nonneg_left (row_ok U hp (by omega) (by omega)) (by have := uS_nn p q; have := hf_pos p q; /-> this✝ : 0 ≤ uS p q;  this : 0 < hfa p q  ⊢ 0 ≤ (if PI p q 3 = 0 then 0 else uS p q * hfa p q) / 18014398509481984 -/ split_ifs <;> positivity))
  --> ⊢ … ≤ … * ∑ s ∈ range (r + 1), 67108864 * Gm p q r s * ↑(VV p q r s)
  rw [mul_sum]; refine sum_le_sum fun s hs => ?_
  --> s : ℕ;  hs : s ∈ range (r + 1)  ⊢ … ≤ … * (67108864 * Gm p q r s * ↑(VV p q r s))
  have hs := mr hs
  --> hs : s < r + 1
  have g : |Gm p q r s| ≤ Ga p q r s := by
    have := abs_le.1 (abs_mul (uD p q) (uD r s)).le
    --> this : -(|uD p q| * |uD r s|) ≤ uD p q * uD r s ∧ uD p q * uD r s ≤ |uD p q| * |uD r s|
    rw [abs_le, Gm, Ga]; /-> ⊢ -(2 * |uD p q| * |uD r s| + (uD p r ^ 2 + uD q s ^ 2 + uD q r ^ 2 + uD p s ^ 2) / 4) ≤ 2 * uD p q * uD r s - (uD p r * uD q s + uD q r * uD p s) / 2 ∧ 2 * uD p q * uD r s - (uD p r * uD q s + uD q r * uD p s) / 2 ≤ 2 * |uD p q| * |uD r s| + (uD p r ^ 2 + uD q s ^ 2 + uD q r ^ 2 + uD p s ^ 2) / 4 -/ constructor <;> linarith [this.1, this.2, sq_nonneg (uD p r - uD q s), sq_nonneg (uD p r + uD q s), sq_nonneg (uD q r - uD p s), sq_nonneg (uD q r + uD p s)]
  linarith [(le_abs_self _).trans ((abs_mul _ _).trans_le (mul_le_mul g (VV_ok U (q := q) (r := r) (s := s) hp (by omega) (by omega) (by omega)) (abs_nonneg _) ((abs_nonneg _).trans g)))]
theorem upper (U : Up.Facts) : quantity ≤ Eup := by
  have O : Orbitals 69 (combine un ub uU) := orbitals_of_gramSchmidt (fun p _ => ub_t p) uS uC uW (fun p _ q _ => ub_ov p q)
    (fun j _ i _ => by rw [uW]; simp only [uSC, ← sum_range fun k => uW k j * uW k i / uW k k]) (fun i p => by rw [uU]) U.1.1
  obtain ⟨a, b, c⟩ := occupy_spec (N := 138) O O rfl
  --> a : Trial (occupy 138 69 (combine un ub uU) (combine un ub uU))
  --> b : Pauli 69 (occupy 138 69 (combine un ub uU) (combine un ub uU))
  --> c : ∫ (x : Config 138), occupy 138 69 (combine un ub uU) (combine un ub uU) x ^ 2 = 1
  refine (regular_molecule 138 69 nuclei).groundEnergy_le ((smoothable_pauli 69).admits a b) (by rw [c]; norm_num) ?_
  --> ⊢ (molecule 138 69 nuclei).energy (occupy 138 69 (combine un ub uU) (combine un ub uU)) ≤ Eup * ∫ (x : Config 138), occupy 138 69 (combine un ub uU) (combine un ub uU) x ^ 2
  rw [c, ← form_self, (elements_molecule 138 69 nuclei).density (P := uD) (Q := uD) (fun p _ => ub_t p) O O rfl (fun _ _ => rfl) fun _ _ => rfl]
  --> ⊢ nuclearRepulsion nuclei + ∑ p ∈ range un, ∑ q ∈ range un, (uD p q + uD p q) * form₁ (fun y => -(List.map (fun n => n.1 / ‖y - n.2‖) nuclei).sum) (ub p) (ub q) + (∑ p ∈ range un, ∑ q ∈ range un, ∑ r ∈ range un, ∑ s ∈ range un, ((uD p q + uD p q) * (uD r s + uD r s) - uD p s * uD q r - uD p s * uD q r) * ∫ (y : Space) (z : Space), (ub p * ub q) y * (ub r * ub s) z / ‖y - z‖) / 2 ≤ Eup * 1
  simp only [ub_h, ub_g, add_mul _ _ (uh _ _), sum_add_distrib]
  --> ⊢ nuclearRepulsion nuclei + (∑ x ∈ range un, ∑ x_1 ∈ range un, uD x x_1 * uh x x_1 + ∑ x ∈ range un, ∑ x_1 ∈ range un, uD x x_1 * uh x x_1) + (∑ x ∈ range un, ∑ x_1 ∈ range un, ∑ x_2 ∈ range un, ∑ x_3 ∈ range un, ((uD x x_1 + uD x x_1) * (uD x_2 x_3 + uD x_2 x_3) - uD x x_3 * uD x_1 x_2 - uD x x_3 * uD x_1 x_2) * (uS x x_1 * uS x_2 x_3 * uv x x_1 x_2 x_3)) / 2 ≤ Eup * 1
  rw [trs un (fun p q => uD p q * uh p q) fun p q => by rw [uD_c, ← ub_h, form₁_comm, ub_h], nuclei_eq, nuclearRepulsion_nucleiOf, Eup]
  have h := e2_le U
  --> h : (T4 fun p q r s => Gm p q r s * (uS p q * uS r s * uv p q r s) - Ga p q r s * (aab p q * aab r s)) ≤ 8 * ∑ p ∈ range un, ∑ q ∈ range (p + 1), uT p q
  --> ⊢ (long)
  have s1 (f) : T4 f = T4 fun p q r s => f q p r s := sum_comm
  have s3 (f) : T4 f = T4 fun p q r s => f p q s r := sum_congr rfl fun _ _ => sum_congr rfl fun _ _ => sum_comm
  have e1 := s3 fun p q r s => uD p r * uD q s * (uS p q * uS r s * uv p q r s) / 2 + (uD q s^2 + uD p s^2)/4 * (aab p q * aab r s)
  --> e1 : (T4 fun p q r s => uD p r * uD q s * (uS p q * uS r s * uv p q r s) / 2 + (uD q s ^ 2 + uD p s ^ 2) / 4 * (aab p q * aab r s)) = T4 fun p q r s => uD p s * uD q r * (uS p q * uS s r * uv p q s r) / 2 + (uD q r ^ 2 + uD p r ^ 2) / 4 * (aab p q * aab s r)
  --> ⊢ (long)
  have e2 := s1 fun p q r s => uD q r^2/2 * (aab p q * aab r s)
  --> e2 : (T4 fun p q r s => uD q r ^ 2 / 2 * (aab p q * aab r s)) = T4 fun p q r s => uD p r ^ 2 / 2 * (aab q p * aab r s)
  --> ⊢ (long)
  have e3 : ∑ p ∈ range un, ∑ r ∈ range un, uD p r^2 * aR p * aR r = T4 fun p q r s => uD p r^2 * (aab p q * aab r s) := by
    refine sum_congr rfl fun p _ => ?_; rw [sum_comm]; refine sum_congr rfl fun r _ => ?_; rw [mul_assoc, aR, aR, sum_mul_sum]; /-> p : ℕ;  x✝¹ : p ∈ range un;  r : ℕ;  x✝ : r ∈ range un  ⊢ uD p r ^ 2 * ∑ i ∈ range un, ∑ j ∈ range un, aab p i * aab r j = ∑ x ∈ range un, ∑ s ∈ range un, (fun p q r s => uD p r ^ 2 * (aab p q * aab r s)) p x r s -/ simp only [mul_sum]
  have e4 : 2 * (∑ p ∈ range un, ∑ q ∈ range un, |uD p q| * aab p q)^2 = T4 fun p q r s => 2 * ((|uD p q| * aab p q) * (|uD r s| * aab r s)) := by
    simp only [T4, ← mul_sum, ← sum_mul, sq]
  rw [e3, e4, mul_one]
  have e := sub_eq_zero.2 congr($e1 + $e2)
  --> e : ((T4 fun p q r s => uD p r * uD q s * (uS p q * uS r s * uv p q r s) / 2 + (uD q s ^ 2 + uD p s ^ 2) / 4 * (aab p q * aab r s)) + T4 fun p q r s => uD q r ^ 2 / 2 * (aab p q * aab r s)) - ((T4 fun p q r s => uD p s * uD q r * (uS p q * uS s r * uv p q s r) / 2 + (uD q r ^ 2 + uD p r ^ 2) / 4 * (aab p q * aab s r)) + T4 fun p q r s => uD p r ^ 2 / 2 * (aab q p * aab r s)) = 0
  --> ⊢ (long)
  have k (x y z w v t u : ℝ) {e} (h : e = (0:ℝ)) (a : w ≤ t) (b : z = w + e + v) : x + (2*y+2*y) + z ≤ x + 4*y + t + v := by linarith
  refine k _ _ _ _ _ _ 0 e h ?_
  simp only [T4, sum_div, ← sum_add_distrib, ← sum_sub_distrib]
  congr! 4 with p _ q _ r _ s
  --> p : ℕ;  a✝³ : p ∈ range un;  q : ℕ;  a✝² : q ∈ range un;  r : ℕ;  a✝¹ : r ∈ range un;  s : ℕ
  --> a✝ : s ∈ range un  ⊢ (long)
  simp only [Gm, Ga, uv_c p q s r, uS_c s r, aa_c s r, aa_c q p]; ring
end PP
end
end

-- Module Main
def Main.Facts : Prop :=
  ((-(874.121861 : ℝ)) ≤ Numerics.«Elow») ∧
  (Numerics.«Eup» < (-(831.362892 : ℝ))) ∧
  True
theorem Facts.Atom (h : _root_.Facts) : Atom.Facts := …  -- left out, as it's much like another proof
theorem Facts.Part (h : _root_.Facts) : Part.Facts := …  -- left out, as it's much like another proof
theorem Facts.One (h : _root_.Facts) : One.Facts := …  -- left out, as it's much like another proof
theorem Facts.Ons (h : _root_.Facts) : Ons.Facts := …  -- left out, as it's much like another proof
theorem Facts.Pair (h : _root_.Facts) : Pair.Facts := …  -- left out, as it's much like another proof
theorem Facts.Low (h : _root_.Facts) : Low.Facts :=
  ⟨h.2.2.2.2.2.2.2.2.2.2.2.2.2.2.2.2.2.2.2.2.2.2.2.2.2.2.2.2.2.2.2.1, trivial⟩
theorem Facts.Up (h : _root_.Facts) : Up.Facts := …  -- left out, as it's much like another proof
theorem Facts.Main (h : _root_.Facts) : Main.Facts :=
  ⟨h.2.2.2.2.2.2.2.2.2.2.2.2.2.2.2.2.2.2.2.2.2.2.2.2.2.2.2.2.2.2.2.2.2.2.2.2.2.1, h.2.2.2.2.2.2.2.2.2.2.2.2.2.2.2.2.2.2.2.2.2.2.2.2.2.2.2.2.2.2.2.2.2.2.2.2.2.2.1, trivial⟩
section
theorem main : Facts → Claim (-874.121861) ∧ ¬Claim (-831.362892) := fun h =>
  ⟨le_trans (by linarith [h.Main.1]) (PP.lower ⟨h.Atom, h.Part, h.One, h.Ons, h.Pair⟩), fun c => by
    --> ⊢ False
    unfold Claim at c; /-> c : -831.362892 ≤ quantity -/ linarith [h.Main.2.1, PP.upper h.Up]⟩
end
```
